# Energy of the peptide EM (C₁₀H₁₈N₂O₅S): bounds proved in Lean

## Problem

I want rigorous lower and upper bounds on the ground-state energy of the peptide EM (C₁₀H₁₈N₂O₅S), in hartree. It has 148 electrons, whose total spin is free. The Hamiltonian is the nonrelativistic Coulomb one, with fixed point nuclei, and the energy includes their repulsion. The Lean file below gives their positions in bohr.

## Result

The exact value is between -1496.830 and -1268.28. The bounds differ by 15% of the size of the lower one.

## The claim in Lean 4

```lean
import Mathlib

open MeasureTheory

abbrev Space := EuclideanSpace ℝ (Fin 3)

/-- `N` quantum particles: their masses, their potential energy, and a condition on their wave function. -/
structure Particles (N : ℕ) where
  mass : Fin N → ℝ
  potential : (Fin N → Space) → ℝ
  Allowed : ((Fin N → Space) → ℝ) → Prop

def Particles.IsState {N : ℕ} (S : Particles N) (ψ : (Fin N → Space) → ℝ) : Prop :=
  ContDiff ℝ (⊤ : ℕ∞) ψ ∧ HasCompactSupport ψ ∧ S.Allowed ψ ∧ ∫ x, ψ x ^ 2 = 1

noncomputable def kinetic {N : ℕ} (mass : Fin N → ℝ) (ψ : (Fin N → Space) → ℝ)
    (x : Fin N → Space) : ℝ :=
  ∑ i, ∑ k, fderiv ℝ ψ x (Pi.single i (EuclideanSpace.single k 1)) ^ 2 / (2 * mass i)

noncomputable def Particles.energy {N : ℕ} (S : Particles N) (ψ : (Fin N → Space) → ℝ) : ℝ :=
  ∫ x, (kinetic S.mass ψ x + S.potential x * ψ x ^ 2)

noncomputable def Particles.groundEnergy {N : ℕ} (S : Particles N) : ℝ :=
  sInf (S.energy '' {ψ | S.IsState ψ})

/-- The Pauli principle for electrons, of which the first `up` have spin up and the rest spin down. -/
def Pauli {N : ℕ} (up : ℕ) (ψ : (Fin N → Space) → ℝ) : Prop :=
  ∀ i j : Fin N, i ≠ j → (i.val < up ↔ j.val < up) → ∀ x, ψ (x ∘ Equiv.swap i j) = -ψ x

/-- The Coulomb energy of electrons at `x`, among nuclei given as (charge, position). -/
noncomputable def coulomb {N : ℕ} (nuclei : List (ℝ × Space)) (x : Fin N → Space) : ℝ :=
  ∑ i, ((∑ j ∈ Finset.Iio i, 1 / ‖x i - x j‖) - (nuclei.map fun n => n.1 / ‖x i - n.2‖).sum)

/-- The Coulomb repulsion of the nuclei, with each pair counted once. -/
noncomputable def nuclearRepulsion : List (ℝ × Space) → ℝ
  | [] => 0
  | n :: rest => (rest.map fun m => n.1 * m.1 / ‖n.2 - m.2‖).sum + nuclearRepulsion rest

/-- `N` electrons, `up` of them with spin up, among fixed nuclei. -/
noncomputable def molecule (N up : ℕ) (nuclei : List (ℝ × Space)) : Particles N where
  mass _ := 1
  potential x := coulomb nuclei x + nuclearRepulsion nuclei
  Allowed := Pauli up

/-- The same particles, with a further condition on their wave function. -/
def Particles.restrict {N : ℕ} (S : Particles N) (P : ((Fin N → Space) → ℝ) → Prop) : Particles N :=
  { S with Allowed := fun ψ => S.Allowed ψ ∧ P ψ }

/-- The same particles, with `V` added to their potential energy. -/
def Particles.perturb {N : ℕ} (S : Particles N) (V : (Fin N → Space) → ℝ) : Particles N :=
  { S with potential := fun x => S.potential x + V x }

/-- The energy levels, by the min-max principle. They are counted from 0, with multiplicity. -/
noncomputable def Particles.level {N : ℕ} (S : Particles N) (k : ℕ) : ℝ :=
  sInf {E | ∃ ψ : Fin (k + 1) → (Fin N → Space) → ℝ, ∀ c : Fin (k + 1) → ℝ, ∑ a, c a ^ 2 = 1 →
    S.IsState (∑ a, c a • ψ a) ∧ S.energy (∑ a, c a • ψ a) ≤ E}

noncomputable def mean {N : ℕ} (f ψ : (Fin N → Space) → ℝ) : ℝ :=
  ∫ x, f x * ψ x ^ 2

/-- The value of `A` in the ground state, or its least value if there are several: the lower limit of
`A ψ` as the energy of `ψ` tends to the lowest. -/
noncomputable def Particles.groundValue {N : ℕ} (S : Particles N) (A : ((Fin N → Space) → ℝ) → ℝ) : ℝ :=
  sSup {a | ∃ ε > 0, ∀ ψ, S.IsState ψ → S.energy ψ ≤ S.groundEnergy + ε → a ≤ A ψ}

noncomputable def nuclei : List (ℝ × Space) :=
  [(6, !₂[0.548, -5.216, -7.988]), (16, !₂[-0.782, -2.309, -9.232]), (6, !₂[0.664, -0.026, -7.098]),
   (6, !₂[-0.619, 0.008, -4.53]), (6, !₂[0.626, 1.894, -2.679]), (7, !₂[-0.213, 1.445, -0.119]),
   (6, !₂[0.674, -0.502, 1.28]), (8, !₂[2.147, -2.045, 0.432]), (6, !₂[-0.519, -0.69, 3.914]),
   (7, !₂[-3.015, -1.849, 3.734]), (6, !₂[1.157, -2.286, 5.646]), (6, !₂[0.017, -2.532, 8.28]),
   (6, !₂[0.054, -0.144, 9.829]), (8, !₂[-1.361, 0.302, 11.549]), (8, !₂[1.888, 1.474, 9.161]),
   (6, !₂[-0.06, 4.592, -3.348]), (8, !₂[-1.507, 5.86, -2.137]), (8, !₂[1.087, 5.41, -5.427]),
   (1, !₂[-0.145, -5.553, -6.086]), (1, !₂[-0.071, -6.72, -9.235]), (1, !₂[2.598, -5.089, -7.996]),
   (1, !₂[2.662, -0.497, -6.924]), (1, !₂[0.481, 1.789, -8.046]), (1, !₂[-0.453, -1.852, -3.653]),
   (1, !₂[-2.623, 0.456, -4.745]), (1, !₂[2.682, 1.644, -2.776]), (1, !₂[-1.394, 2.763, 0.603]),
   (1, !₂[-0.756, 1.206, 4.711]), (1, !₂[-2.87, -3.57, 2.9]), (1, !₂[-4.203, -0.77, 2.688]),
   (1, !₂[3.03, -1.438, 5.743]), (1, !₂[1.349, -4.162, 4.812]), (1, !₂[1.06, -3.946, 9.367]),
   (1, !₂[-1.942, -3.156, 8.138]), (1, !₂[1.857, 2.935, 10.268]), (1, !₂[0.572, 7.128, -5.822])]

noncomputable def quantity : ℝ :=
  (molecule 148 74 nuclei).groundEnergy

def Claim (bound : ℝ) : Prop :=
  bound ≤ quantity
```

## Numerical facts

These assertions were checked in ball arithmetic. The proof assumes them, as the proposition `Facts` about exact real numbers, with their definitions in the namespace `Numerics`. A body of `...` stands for an array in the certificate.

```python
bits = 64
@table(36)
def Z(A: Nat) -> Nat:
    return 6 if A == 0 else 16 if A == 1 else 6 if A == 2 else 6 if A == 3 else 6 if A == 4 else 7 if A == 5 else 6 if A == 6 else 8 if A == 7 else 6 if A == 8 else 7 if A == 9 else 6 if A == 10 else 6 if A == 11 else 6 if A == 12 else 8 if A == 13 else 8 if A == 14 else 6 if A == 15 else 8 if A == 16 else 8 if A == 17 else 1 if A == 18 else 1 if A == 19 else 1 if A == 20 else 1 if A == 21 else 1 if A == 22 else 1 if A == 23 else 1 if A == 24 else 1 if A == 25 else 1 if A == 26 else 1 if A == 27 else 1 if A == 28 else 1 if A == 29 else 1 if A == 30 else 1 if A == 31 else 1 if A == 32 else 1 if A == 33 else 1 if A == 34 else 1 if A == 35 else 0
@table(36)
def PX(A: Nat) -> Nat:
    return 9348 if A == 0 else 8018 if A == 1 else 9464 if A == 2 else 8181 if A == 3 else 9426 if A == 4 else 8587 if A == 5 else 9474 if A == 6 else 10947 if A == 7 else 8281 if A == 8 else 5785 if A == 9 else 9957 if A == 10 else 8817 if A == 11 else 8854 if A == 12 else 7439 if A == 13 else 10688 if A == 14 else 8740 if A == 15 else 7293 if A == 16 else 9887 if A == 17 else 8655 if A == 18 else 8729 if A == 19 else 11398 if A == 20 else 11462 if A == 21 else 9281 if A == 22 else 8347 if A == 23 else 6177 if A == 24 else 11482 if A == 25 else 7406 if A == 26 else 8044 if A == 27 else 5930 if A == 28 else 4597 if A == 29 else 11830 if A == 30 else 10149 if A == 31 else 9860 if A == 32 else 6858 if A == 33 else 10657 if A == 34 else 9372 if A == 35 else 0
@table(36)
def PY(A: Nat) -> Nat:
    return 6084 if A == 0 else 8991 if A == 1 else 11274 if A == 2 else 11308 if A == 3 else 13194 if A == 4 else 12745 if A == 5 else 10798 if A == 6 else 9255 if A == 7 else 10610 if A == 8 else 9451 if A == 9 else 9014 if A == 10 else 8768 if A == 11 else 11156 if A == 12 else 11602 if A == 13 else 12774 if A == 14 else 15892 if A == 15 else 17160 if A == 16 else 16710 if A == 17 else 5747 if A == 18 else 4580 if A == 19 else 6211 if A == 20 else 10803 if A == 21 else 13089 if A == 22 else 9448 if A == 23 else 11756 if A == 24 else 12944 if A == 25 else 14063 if A == 26 else 12506 if A == 27 else 7730 if A == 28 else 10530 if A == 29 else 9862 if A == 30 else 7138 if A == 31 else 7354 if A == 32 else 8144 if A == 33 else 14235 if A == 34 else 18428 if A == 35 else 0
@table(36)
def PZ(A: Nat) -> Nat:
    return 5812 if A == 0 else 4568 if A == 1 else 6702 if A == 2 else 9270 if A == 3 else 11121 if A == 4 else 13681 if A == 5 else 15080 if A == 6 else 14232 if A == 7 else 17714 if A == 8 else 17534 if A == 9 else 19446 if A == 10 else 22080 if A == 11 else 23629 if A == 12 else 25349 if A == 13 else 22961 if A == 14 else 10452 if A == 15 else 11663 if A == 16 else 8373 if A == 17 else 7714 if A == 18 else 4565 if A == 19 else 5804 if A == 20 else 6876 if A == 21 else 5754 if A == 22 else 10147 if A == 23 else 9055 if A == 24 else 11024 if A == 25 else 14403 if A == 26 else 18511 if A == 27 else 16700 if A == 28 else 16488 if A == 29 else 19543 if A == 30 else 18612 if A == 31 else 23167 if A == 32 else 21938 if A == 33 else 24068 if A == 34 else 7978 if A == 35 else 0
def nc() -> Nat: ...
def nj() -> Nat: ...
def nb() -> Nat: ...
def rr(i: Nat) -> Real: ...
def pr(e: Nat, A: Nat, i: Nat) -> Real: ...
def zz(A: Nat, i: Nat) -> Real: ...
def ff(A: Nat, l: Nat, k: Nat, i: Nat) -> Real: ...
def MM(A: Nat, l: Nat, k: Nat, i: Nat) -> Real: ...
def tt(j: Nat) -> Real: ...
def cut(A: Nat, j: Nat) -> Nat: ...
def rad(A: Nat) -> Real: ...
def lq(A: Nat, j: Nat, k: Nat) -> Real: ...
def lv(A: Nat, j: Nat, k: Nat) -> Real: ...
def gq(A: Nat, k: Nat) -> Real: ...
def gv(A: Nat, k: Nat) -> Real: ...
def lo(i: Nat) -> Nat: ...
def hi(i: Nat) -> Nat: ...
def bn(d: Nat) -> Nat: ...
def Mc(e: Nat, A: Nat, b: Nat) -> Nat: ...
def lim(e: Nat) -> Nat: ...
def bv(a: Nat) -> Real: ...
def bc(a: Nat, k: Nat) -> Real: ...
def C0(i: Nat, a: Nat) -> Real: ...
def dd(a: Nat) -> Real: ...
def lev(a: Nat, b: Nat) -> Nat: ...
def thr() -> Nat: ...
def pos(A: Nat, k: Nat) -> Real:
    return (real(PX(A))-8800)/1000 if k==0 else (real(PY(A))-11300)/1000 if k==1 else (real(PZ(A))-13800)/1000
def dist2(A: Nat, B: Nat) -> Real:
    return sum((pos(A,k)-pos(B,k))**2 for k in range(3))
tiny = 0.00000000000137
cp = 2/sqrt(pi)
def Ph(b: Real, s: Real) -> Real:
    return cp*b*boys(0,b*b*s)
def hh(t: Real, v: Real) -> Real:
    return t/sqrt(1+v*t**2)
def KK(t: Real, v: Real, s: Real) -> Real:
    return exp(-(hh(t,v)**2*s))/sqrt(1+v*t**2)**3
assert rr(0)==0 and 0<nc() and all(rr(i)<rr(i+1) for i in range(nc()))
assert 0<tt(0) and all(tt(j)<tt(j+1) and 0<tt(j) for j in range(nj()))
assert all(sum(gq(A,k) for k in range(4))==real(Z(A)) and all(0<=gq(A,k) and 0<=gv(A,k) for k in range(4)) for A in range(36))
assert all(cut(A,j)<=nc() and rr(cut(A,j))<=rad(A) and all(0<=lq(A,j,k) and 0<=lv(A,j,k) for k in range(4)) for A in range(36) for j in range(nj()))
assert all(A==B or rad(A)+rad(B)<sqrt(dist2(A,B)) for A in range(36) for B in range(36))
def glob(A: Nat, r: Real) -> Real:
    return sum(gq(A,k)*Ph(hh(tt(0),gv(A,k)),r**2) for k in range(4))
def loc(A: Nat, j: Nat, r: Real) -> Real:
    return sum(lq(A,j,k)*KK(tt(j+1),lv(A,j,k),r**2) for k in range(4))-1/2
def cw(j: Nat) -> Real:
    return cp*(tt(j+1)-tt(j))
@table(36,nc())
def vv(A: Nat, i: Nat) -> Real:
    return sum(cw(j)*loc(A,j,rr(i+1)) if i<cut(A,j) else 0 for j in range(nj()))+pr(1,A,i)
assert all(real(Z(A))-zz(A,i)-rr(i)*glob(A,rr(i))<=vv(A,i)*rr(i) and real(Z(A))-zz(A,i)-rr(i)*glob(A,rr(i))<=vv(A,i)*rr(i+1) and 0<=pr(0,A,i) for A in range(36) for i in range(nc()))
assert all(pr(0,A,nc())==0 and Z(A)/rr(nc())-glob(A,rr(nc()))<=pr(1,A,nc()) for A in range(36))
def Ms(A: Nat, l: Nat, i: Nat, a: Nat, b: Nat) -> Real:
    return MM(A,l,max(a,b)*(max(a,b)+1)//2+min(a,b),i)
def half(A: Nat, l: Nat, i: Nat, j: Nat, s: Real, a: Nat, b: Nat) -> Real:
    return (pr(0,A,i)*s/2 if b==4 else 2*Ms(A,l,j,0,b)) if a==4 else 0 if b==4 else (Ms(A,l,i+1,a,b)-Ms(A,l,i,a,b))/(rr(i+1)-rr(i))+((2*s*sum(ff(A,l,k,i)*Ms(A,l,j,k+1,b) for k in range(3))+(pr(0,A,i)*(real(l)*(real(l)+1))/2-max(zz(A,i)*rr(i),zz(A,i)*rr(i+1)) if b==0 else 0)) if a==0 else 0)
assert all(i==0 or all(psd(5,lambda a,b: half(A,l,i,i+c,rr(i+d)**2,a,b)+half(A,l,i,i+c,rr(i+d)**2,b,a)) for c in range(2) for d in range(2)) for A in range(36) for l in range(3) for i in range(nc()))
assert all(psd(4,lambda a,b: (real(1) if a==b and 0<a else 0)-Ms(A,l,nc(),a,b)) and all(ff(A,l,k,0)==0 for k in range(3)) and 0<zz(A,0) and 2*zz(A,0)*rr(1)<=pr(0,A,0) and zz(A,0)*rr(1)**2<=Ms(A,l,1,0,0) for A in range(36) for l in range(3))
assert all(lo(i)<=51000 and (lo(i)==0 or sqrt(400*real(lo(i)))+17.4<=1000*rr(i)) and (hi(i)==51000 or (i<nc() and (1000*rr(i+1)+17.4)**2<=400*real(hi(i)))) and all(pr(e,A,i)<=Mc(e,A,bn(lo(i)+d))/1000000-100 for e in range(2) for A in range(36) for d in range(hi(i)+1-lo(i))) for i in range(nc()+1))
def sd(a: Nat, b: Nat) -> Nat:
    return ((a-b)+(b-a))*((a-b)+(b-a))
@table(840,1160,36)
def sxy(x: Nat, y: Nat, A: Nat) -> Nat:
    return sd(20*x,PX(A))+sd(20*y,PY(A))
@table(1500,36)
def sz(z: Nat, A: Nat) -> Nat:
    return sd(20*z,PZ(A))
assert all(sum(Mc(e,A,bn(51000)) for A in range(36))<=lim(e) and all(sum(Mc(e,A,bn(min((sxy(x,y,A)+sz(z,A))//400,51000))) for A in range(36))<=lim(e) for x in range(840) for y in range(1160) for z in range(1500)) for e in range(2))
def kap(e: Nat) -> Real:
    return lim(e)/1000000-3600
DG = sum(gq(A,k)*gq(B,m)*Ph(hh(tt(0),gv(A,k)+gv(B,m)),dist2(A,B)) for A in range(36) for k in range(4) for B in range(36) for m in range(4))
def DL(A: Nat, j: Nat) -> Real:
    return sum(lq(A,j,k)*lq(A,j,m)*KK(tt(j+1),lv(A,j,k)+lv(A,j,m),0) for k in range(4) for m in range(4))
def nrm(A: Nat, l: Nat, k: Nat) -> Real:
    return sum(ff(A,l,k,i)**2*((rr(i+1)**3-rr(i)**3)/3) for i in range(nc()))
NR = sum(real(Z(A))*Z(B)/sqrt(dist2(A,B)) if A<B else 0 for A in range(36) for B in range(36))
EC = DG/2+148*(Ph(tt(0),0)/2)+sum(cw(j)*(DL(A,j)/2) for A in range(36) for j in range(nj()))
TR = sum(nrm(A,min(m,1),k) for A in range(36) for m in range(4) for k in range(3))
assert lim(0)<=3601000000 and -1496.830<=show(NR-EC-148*kap(1)-2*TR)
def NN(v: Real, s: Real) -> Real:
    return exp(-(s/v))/sqrt(pi*v)**3
def bd(a: Nat, b: Nat) -> Real:
    return sum((bc(a,k)-bc(b,k))**2 for k in range(3))
@table(nb(),nb())
def SS(a: Nat, b: Nat) -> Real:
    return NN(bv(a)+bv(b),bd(a,b))
@table(74,74)
def GG(i: Nat, j: Nat) -> Real:
    return sum(C0(i,a)*sum(SS(a,b)*C0(j,b) for b in range(nb())) for a in range(nb()))
@table(74,74)
def QQ(i: Nat, a: Nat) -> Real:
    return (real(1) if a==i else 0)-sum((sum(GG(i,c)*QQ(j,c) for c in range(74))/sum(QQ(j,b)*sum(GG(b,c)*QQ(j,c) for c in range(74)) for b in range(74))*QQ(j,a) if j<i else 0) for j in range(i))
@table(74)
def QN(j: Nat) -> Real:
    return sum(QQ(j,b)*sum(GG(b,c)*QQ(j,c) for c in range(74)) for b in range(74))
@table(74,nb())
def CC(i: Nat, a: Nat) -> Real:
    return sum(QQ(i,j)/sqrt(QN(i))*C0(j,a) for j in range(74))
@table(nb(),nb())
def DD(a: Nat, b: Nat) -> Real:
    return sum(CC(i,a)*CC(i,b) for i in range(74))
@table(nb(),nb())
def pv(a: Nat, b: Nat) -> Real:
    return bv(a)*bv(b)/(bv(a)+bv(b))
@table(nb(),nb(),3)
def pc(a: Nat, b: Nat, k: Nat) -> Real:
    return (bv(b)*bc(a,k)+bv(a)*bc(b,k))/(bv(a)+bv(b))
assert all(0<bv(a) for a in range(nb())) and all(0<QN(i) for i in range(74)) and all(abs(DD(a,b))<=dd(a)*dd(b) for a in range(nb()) for b in range(nb()))
def kin(a: Nat, b: Nat) -> Real:
    return SS(a,b)*(3/(bv(a)+bv(b))-2*bd(a,b)/(bv(a)+bv(b))**2)
def att(a: Nat, b: Nat, A: Nat) -> Real:
    return SS(a,b)*Ph(1/sqrt(pv(a,b)),sum((pc(a,b,k)-pos(A,k))**2 for k in range(3)))
def Pf(b: Real, s: Real) -> Real:
    return erf(b*sqrt(s))/sqrt(s) if tiny<s else Ph(b,s)
def eri(a: Nat, b: Nat, c: Nat, d: Nat) -> Real:
    return SS(a,b)*SS(c,d)*Pf(1/sqrt(pv(a,b)+pv(c,d)),sum((pc(a,b,k)-pc(c,d,k))**2 for k in range(3)))
def mu(a: Nat, b: Nat) -> Nat:
    return 2 if b<a else 1 if a==b else 0
@table(nb(),nb())
def uu(a: Nat, b: Nat) -> Real:
    return mu(a,b)*(dd(a)*dd(b))*SS(a,b)/sqrt(sqrt(pv(a,b)))
def tm(a: Nat, b: Nat, c: Nat, d: Nat) -> Real:
    return (4*DD(a,b)*DD(c,d)-DD(a,c)*DD(b,d)-DD(a,d)*DD(b,c))*eri(a,b,c,d)
@table(nb(),nb(),3)
def uw(a: Nat, b: Nat, m: Nat) -> Real:
    return 6*cp*m*uu(a,b)
def ts(a: Nat, b: Nat, c: Nat, d: Nat, m: Nat) -> Real:
    return 0 if m==0 else uw(a,b,m)*uu(c,d) if thr()<lev(a,b)+lev(c,d) else real(mu(a,b)*mu(c,d)*m)*tm(a,b,c,d)
E2 = sum(ts(a,b,c,d,mu(a*1000+b,c*1000+d)) for a in range(nb()) for b in range(a+1) for c in range(nb()) for d in range(c+1))
assert show(2*sum(DD(a,b)*kin(a,b) for a in range(nb()) for b in range(nb()))-sum(Z(A)*(2*sum(DD(a,b)*att(a,b,A) for a in range(nb()) for b in range(nb()))) for A in range(36))+E2/2+NR) < -1268.28
assert all(ff(A,2,k,i)==0 for A in range(36) for k in range(3) for i in range(nc()))
```

The certificate's arrays, by value or by size: nc = 8000; nj = 300; rr: 8001; pr: 2 × 36 × 8001; zz: 36 × 8000; ff: 36 × 3 × 3 × 8000; MM: 36 × 3 × 10 × 8001; tt: 301; cut: 36 × 300; rad: 36; lq: 36 × 300 × 4; lv: 36 × 300 × 4; gq: 36 × 4; gv: 36 × 4; lo: 8001; hi: 8001; bn: 51001; Mc: 2 × 36 × 1807; lim = [3600999961, 3600013158]; nb = 355; bv: 355; bc: 355 × 3; C0: 74 × 355; dd: 355; lev: 355 × 355; thr = 245.

The calls to `show` printed:

```text
[-1496.828499890485115964012 +/- 3.34e-13]
[-1268.303593779125561180621 +/- 1.43e-5]
```

## Proof

Comments that start with `-->` or `/->` are Lean's own output: what is new in the first goal and its hypotheses before the next tactic, apart from very long entries. In them, … is a subterm that hasn't changed since that goal or hypothesis was last shown.

```lean
noncomputable section
open MeasureTheory Numerics Finset Real Filter Topology
lemma nsq (x:Space) : ‖x‖^2=∑ k, x k^2 := by simp [EuclideanSpace.norm_sq_eq]
lemma cp0 : 0<cp := by unfold cp; positivity
def ga (v:ℝ) (A x:Space) := NN v (‖x-A‖^2)
lemma NNp {v:ℝ} (h:0<v) (s) : 0<NN v s := by unfold NN; positivity
@[fun_prop] lemma gac (v A) : Continuous (ga v A) := by unfold ga NN; fun_prop
lemma ga1 {v:ℝ} (h:0<v) (A) : ∫ x, ga v A x=1 := by
  unfold ga NN
  rw [integral_div, integral_sub_right_eq_self (fun x:Space => rexp (-(‖x‖^2/v)))]
  simp_rw [show ∀ s, -(s/v)= -v⁻¹*s from fun s => by ring]
  rw [GaussianFourier.integral_rexp_neg_mul_sq_norm (inv_pos.2 h), div_eq_one_iff_eq (by positivity), sqrt_eq_rpow, ← rpow_natCast, ← rpow_mul (by positivity)]
  norm_num
lemma gai {v:ℝ} (h:0<v) (A) : Integrable (ga v A) := integrable_of_integral_eq_one (ga1 h A)
def ctr (v w:ℝ) (A B:Space) : Space := (v+w)⁻¹ • (w•A+v•B)
lemma gam {v w:ℝ} (h:0<v) (g:0<w) (A B x) : ga v A x*ga w B x=NN (v+w) (‖A-B‖^2)*ga (v*w/(v+w)) (ctr v w A B) x := by
  unfold ga NN
  --> ⊢ rexp (-(‖x - A‖ ^ 2 / v)) / √(π * v) ^ 3 * (rexp (-(‖x - B‖ ^ 2 / w)) / √(π * w) ^ 3) = rexp (-(‖A - B‖ ^ 2 / (v + w))) / √(π * (v + w)) ^ 3 * (rexp (-(‖x - ctr v w A B‖ ^ 2 / (v * w / (v + w)))) / √(π * (v * w / (v + w))) ^ 3)
  rw [div_mul_div_comm,div_mul_div_comm,← exp_add,← exp_add,← mul_pow,← mul_pow,← sqrt_mul (by positivity),← sqrt_mul (by positivity)]
  --> ⊢ rexp (-(‖x - A‖ ^ 2 / v) + -(‖x - B‖ ^ 2 / w)) / √(π * v * (π * w)) ^ 3 = rexp (-(‖A - B‖ ^ 2 / (v + w)) + -…) / √(π * (v + w) * (π * (v * w / (v + w)))) ^ 3
  congr 2
  --> ⊢ -(‖x - A‖ ^ 2 / v) + -(‖x - B‖ ^ 2 / w) = -(‖A - B‖ ^ 2 / (v + w)) + …
  · simp [nsq,Fin.sum_univ_three,ctr]; field_simp; ring
  --> ⊢ √(π * v * (π * w)) = √(π * (v + w) * (π * (v * w / (v + w))))
  · congr 1; /-> ⊢ π * v * (π * w) = π * (v + w) * (π * (v * w / (v + w))) -/ field_simp
lemma gami {v w:ℝ} (h:0<v) (g:0<w) (A B) : Integrable fun x => ga v A x*ga w B x := by
  simp_rw [gam h g]; /-> ⊢ Integrable (fun x => NN (v + w) (‖A - B‖ ^ 2) * ga (v * w / (v + w)) (ctr v w A B) x) volume -/ exact (gai (by positivity) _).const_mul _
lemma ga2 {v w:ℝ} (h:0<v) (g:0<w) (A B) : ∫ x, ga v A x*ga w B x=NN (v+w) (‖A-B‖^2) := by
  simp_rw [gam h g]; /-> ⊢ ∫ (x : Space), NN (v + w) (‖A - B‖ ^ 2) * ga (v * w / (v + w)) (ctr v w A B) x = NN (v + w) (‖A - B‖ ^ 2) -/ rw [integral_const_mul,ga1 (by positivity),mul_one]
lemma KN {t v:ℝ} (h:0<t) (g:0≤v) (s) : KK t v s=(√π/t)^3*NN (v+1/t^2) s := by
  have e : v+1/t^2=(1+v*t^2)/t^2 := by field_simp; /-> ⊢ v * t ^ 2 + 1 = 1 + v * t ^ 2 -/ ring
  unfold KK NN hh
  --> ⊢ rexp (-((t / √(1 + v * t ^ 2)) ^ 2 * s)) / √(1 + v * t ^ 2) ^ 3 = (√π / t) ^ 3 * (rexp (-(s / (v + 1 / t ^ 2))) / √(π * (v + 1 / t ^ 2)) ^ 3)
  rw [e,sqrt_mul pi_pos.le,sqrt_div (by positivity),sqrt_sq h.le,div_pow,sq_sqrt (by positivity)]
  --> ⊢ rexp (-(t ^ 2 / (1 + v * t ^ 2) * s)) / √(1 + v * t ^ 2) ^ 3 = (√π / t) ^ 3 * (rexp (-(s / ((1 + v * t ^ 2) / t ^ 2))) / (√π * (√(1 + v * t ^ 2) / t)) ^ 3)
  field_simp
lemma K0 (t s) : KK t 0 s=rexp (-(t^2*s)) := by simp [KK,hh]
lemma Kp {v:ℝ} (g:0≤v) (t s) : 0<KK t v s := by unfold KK; /-> ⊢ 0 < rexp (-(hh t v ^ 2 * s)) / √(1 + v * t ^ 2) ^ 3 -/ positivity
lemma Kc {v:ℝ} (g:0≤v) (s) : Continuous fun t => KK t v s := by
  unfold KK hh; /-> ⊢ Continuous fun t => rexp (-((t / √(1 + v * t ^ 2)) ^ 2 * s)) / √(1 + v * t ^ 2) ^ 3 -/ fun_prop (disch := intros; positivity)
lemma Phi (b s) : Ph b s=cp*∫ t in 0..b, KK t 0 s := by
  have := intervalIntegral.smul_integral_comp_mul_left (a:=0) (b:=1) (fun t => KK t 0 s) b
  --> this : b • ∫ (x : ℝ) in 0..1, KK (b * x) 0 s = ∫ (x : ℝ) in b * 0..b * 1, KK x 0 s
  simp only [mul_zero,mul_one,smul_eq_mul] at this
  --> this : b * ∫ (x : ℝ) in 0..1, KK (b * x) 0 s = ∫ (x : ℝ) in 0..b, KK x 0 s
  rw [← this,Ph,boys,mul_assoc]; congr 3; ext t; simp [K0]; /-> t : ℝ  ⊢ b * b * s * t ^ 2 = (b * t) ^ 2 * s -/ ring
lemma PhK {v:ℝ} (g:0≤v) (b s) : Ph (hh b v) s=cp*∫ t in 0..b, KK t v s := by
  have d (t:ℝ) : HasDerivAt (hh · v) (1/√(1+v*t^2)^3) t := by
    have p : 0<1+v*t^2 := by positivity
    refine ((hasDerivAt_id' t).div ((((hasDerivAt_pow 2 t).const_mul v).const_add 1).sqrt p.ne') (by positivity)).congr_deriv ?_
    --> ⊢ (1 * √(1 + v * t ^ 2) - t * (v * (↑2 * t ^ (2 - 1)) / (2 * √(1 + v * t ^ 2)))) / √(1 + v * t ^ 2) ^ 2 = 1 / √(1 + v * t ^ 2) ^ 3
    have e := sq_sqrt p.le; have := sqrt_pos.2 p
    --> e : √(1 + v * t ^ 2) ^ 2 = 1 + v * t ^ 2;  this : 0 < √(1 + v * t ^ 2)
    generalize √(1+v*t^2)=q at *
    --> q : ℝ;  e : q ^ 2 = 1 + v * t ^ 2;  this : 0 < q
    --> ⊢ (1 * q - t * (v * (↑2 * t ^ (2 - 1)) / (2 * q))) / q ^ 2 = 1 / q ^ 3
    norm_num; field_simp; /-> ⊢ q ^ 2 - t ^ 2 * v = 1 -/ linarith
  have := intervalIntegral.integral_comp_mul_deriv (a:=0) (b:=b) (fun t _ => d t) (Continuous.continuousOn (by fun_prop (disch := intros; positivity))) (Kc le_rfl s)
  --> this : ∫ (x : ℝ) in 0..b, ((fun t => KK t 0 s) ∘ fun x => hh x v) x * (1 / √(1 + v * x ^ 2) ^ 3) = ∫ (x : ℝ) in hh 0 v..hh b v, KK x 0 s
  rw [show hh 0 v=0 by simp [hh]] at this
  --> this : … = ∫ (x : ℝ) in 0..hh b v, KK x 0 s
  rw [Phi,← this]; congr 2; ext t; simp only [Function.comp,K0]; unfold KK; /-> t : ℝ  ⊢ rexp (-(hh t v ^ 2 * s)) * (1 / √(1 + v * t ^ 2) ^ 3) = rexp (-(hh t v ^ 2 * s)) / √(1 + v * t ^ 2) ^ 3 -/ ring
lemma Kinf {r:ℝ} (h:0<r) : IntegrableOn (fun t => KK t 0 (r^2)) (Set.Ioi 0) ∧ cp*∫ t in Set.Ioi 0, KK t 0 (r^2)=1/r := by
  simp_rw [K0,show ∀ t:ℝ, -(t^2*r^2)= -(r^2)*t^2 from fun t => by ring]
  --> ⊢ IntegrableOn (fun t => rexp (-r ^ 2 * t ^ 2)) (Set.Ioi 0) volume ∧ cp * ∫ (t : ℝ) in Set.Ioi 0, rexp (-r ^ 2 * t ^ 2) = 1 / r
  refine ⟨(integrable_exp_neg_mul_sq (by positivity)).integrableOn,?_⟩
  --> ⊢ cp * ∫ (t : ℝ) in Set.Ioi 0, rexp (-r ^ 2 * t ^ 2) = 1 / r
  rw [integral_gaussian_Ioi,sqrt_div pi_pos.le,sqrt_sq h.le,cp]; /-> ⊢ 2 / √π * (√π / r / 2) = 1 / r -/ field_simp
lemma Phle {r b:ℝ} (h:0<r) (g:0≤b) : Ph b (r^2)≤1/r := by
  rw [Phi,← (Kinf h).2,intervalIntegral.integral_of_le g]
  --> ⊢ cp * ∫ (x : ℝ) in Set.Ioc 0 b, KK x 0 (r ^ 2) ∂volume ≤ cp * ∫ (t : ℝ) in Set.Ioi 0, KK t 0 (r ^ 2)
  exact mul_le_mul_of_nonneg_left (setIntegral_mono_set (Kinf h).1 (.of_forall fun t => (Kp le_rfl _ _).le) (.of_forall fun t h => h.1)) cp0.le
lemma Phs {a b s:ℝ} (h:0≤a) (g:a≤b) (p:0 ≤ s) : cp*(b-a)*KK b 0 s ≤ Ph b s-Ph a s := by
  have I := (Kc le_rfl s).intervalIntegrable (μ:=volume)
  --> I : ∀ (a b : ℝ), IntervalIntegrable (fun t => KK t 0 s) volume a b
  rw [Phi,Phi,← mul_sub,intervalIntegral.integral_interval_sub_left (I _ _) (I _ _),mul_assoc]
  --> ⊢ cp * ((b - a) * KK b 0 s) ≤ cp * ∫ (x : ℝ) in a..b, KK x 0 s
  refine mul_le_mul_of_nonneg_left ?_ cp0.le
  --> ⊢ (b - a) * KK b 0 s ≤ ∫ (x : ℝ) in a..b, KK x 0 s
  simpa using intervalIntegral.integral_mono_on g (intervalIntegrable_const (c:=KK b 0 s)) (I _ _) (fun t ht => by
    --> t : ℝ;  ht : t ∈ Set.Icc a b  ⊢ KK b 0 s ≤ KK t 0 s
    rw [K0,K0]; have := h.trans ht.1; have := ht.2; /-> this✝ : 0 ≤ t;  this : t ≤ b  ⊢ rexp (-(b ^ 2 * s)) ≤ rexp (-(t ^ 2 * s)) -/ gcongr)
lemma Ph0 {b:ℝ} (h:0≤b) (s) : 0 ≤ Ph b s := by
  rw [Phi]; /-> ⊢ 0 ≤ cp * ∫ (t : ℝ) in 0..b, KK t 0 s -/ exact mul_nonneg cp0.le (intervalIntegral.integral_nonneg h fun _ _ => (Kp le_rfl _ _).le)
lemma Kan (t v:ℝ) {s u:ℝ} (h:s≤u) : KK t v u≤KK t v s := by unfold KK; /-> ⊢ rexp (-(hh t v ^ 2 * u)) / √(1 + v * t ^ 2) ^ 3 ≤ rexp (-(hh t v ^ 2 * s)) / √(1 + v * t ^ 2) ^ 3 -/ gcongr
lemma Phan {b s u:ℝ} (g:0≤b) (h:s≤u) : Ph b u ≤ Ph b s := by
  rw [Phi,Phi]
  --> ⊢ cp * ∫ (t : ℝ) in 0..b, KK t 0 u ≤ cp * ∫ (t : ℝ) in 0..b, KK t 0 s
  exact mul_le_mul_of_nonneg_left (intervalIntegral.integral_mono g ((Kc le_rfl _).intervalIntegrable _ _) ((Kc le_rfl _).intervalIntegrable _ _) fun t => Kan _ _ h) cp0.le
/-- Integrable, with the given integral. -/
structure HI {α} [MeasureSpace α] (f:α→ℝ) (c:ℝ) : Prop where
  i : Integrable f
  e : ∫ x, f x=c
section
variable {α ι:Type} [MeasureSpace α] {f g:α→ℝ} {a b:ℝ}
lemma HI.add (h:HI f a) (k:HI g b) : HI (fun x => f x+g x) (a+b) := ⟨h.i.add k.i,by rw [integral_add h.i k.i,h.e,k.e]⟩
lemma HI.sub (h:HI f a) (k:HI g b) : HI (fun x => f x-g x) (a-b) := ⟨h.i.sub k.i,by rw [integral_sub h.i k.i,h.e,k.e]⟩
lemma HI.mul (h:HI f a) (c:ℝ) : HI (fun x => c*f x) (c*a) := ⟨h.i.const_mul c,by rw [integral_const_mul,h.e]⟩
lemma HI.sum (s:Finset ι) {f:ι→α→ℝ} {a:ι→ℝ} (h:∀ i∈s,HI (f i) (a i)) : HI (fun x => ∑ i∈s,f i x) (∑ i∈s,a i) := …  -- left out, as it's much like another proof
lemma HI.cg (h:HI f a) (e:∀ x,f x=g x) (k:a=b) : HI g b := by rwa [← funext e,← k]
lemma HI.le (h:HI f a) (k:HI g b) (e:∀ᵐ x,f x≤g x) : a≤b := by rw [← h.e,← k.e]; exact integral_mono_ae h.i k.i e
lemma HI.nn (h:HI f a) (e:∀ x,0≤f x) : 0≤a := h.e ▸ integral_nonneg e
lemma hI (h:Integrable f) : HI f (∫ x,f x) := ⟨h,rfl⟩
end
lemma gaK {t v:ℝ} (h:0<t) (g:0<v) (A y) : HI (fun x => ga v A x*KK t 0 (‖x-y‖^2)) (KK t v (‖A-y‖^2)) := by
  have p : 0<1/t^2 := by positivity
  refine ((HI.mk (gami g p A y) (ga2 g p A y)).mul ((√π/t)^3)).cg (fun x => ?_) (KN h g.le _).symm
  --> x : Space  ⊢ (√π / t) ^ 3 * (ga v A x * ga (1 / t ^ 2) y x) = ga v A x * KK t 0 (‖x - y‖ ^ 2)
  rw [KN h le_rfl,zero_add]; unfold ga; /-> ⊢ (√π / t) ^ 3 * (NN v (‖x - A‖ ^ 2) * NN (1 / t ^ 2) (‖x - y‖ ^ 2)) = NN v (‖x - A‖ ^ 2) * ((√π / t) ^ 3 * NN (1 / t ^ 2) (‖x - y‖ ^ 2)) -/ ring
lemma gaP {b v:ℝ} (h:0≤b) (g:0<v) (A y) : HI (fun x => ga v A x*Ph b (‖x-y‖^2)) (Ph (hh b v) (‖A-y‖^2)) := by
  have I : Integrable (Function.uncurry fun t x => ga v A x*KK t 0 (‖x-y‖^2)) ((volume.restrict (Set.Ioc 0 b)).prod volume) := by
    rw [integrable_prod_iff (Continuous.aestronglyMeasurable (by simp only [K0]; /-> ⊢ Continuous (Function.uncurry fun t x => ga v A x * rexp (-(t ^ 2 * ‖x - y‖ ^ 2))) -/ fun_prop))]
    --> ⊢ (∀ᵐ (x : ℝ) ∂volume.restrict (Set.Ioc 0 b), Integrable (fun y_1 => Function.uncurry (fun t x => ga v A x * KK t 0 (‖x - y‖ ^ 2)) (x, y_1)) volume) ∧ Integrable (fun x => ∫ (y_1 : Space), ‖Function.uncurry (fun t x => ga v A x * KK t 0 (‖x - y‖ ^ 2)) (x, y_1)‖) (volume.restrict (Set.Ioc 0 b))
    refine ⟨ae_restrict_of_forall_mem measurableSet_Ioc fun t m => (gaK m.1 g A y).i,
      (Kc g.le (‖A-y‖^2)).integrableOn_Ioc.congr_fun (fun t m => ?_) measurableSet_Ioc⟩
    --> t : ℝ;  m : t ∈ Set.Ioc 0 b
    --> ⊢ (fun t => KK t v (‖A - y‖ ^ 2)) t = ∫ (y_1 : Space), ‖Function.uncurry … (t, y_1)‖
    refine (gaK m.1 g A y).e.symm.trans ?_
    --> ⊢ ∫ (x : Space), ga v A x * KK t 0 (‖x - y‖ ^ 2) = …
    congr 1; ext x; /-> x : Space  ⊢ ga v A x * KK t 0 (‖x - y‖ ^ 2) = ‖Function.uncurry (fun t x => ga v A x * KK t 0 (‖x - y‖ ^ 2)) (t, x)‖ -/ exact (abs_of_pos (mul_pos (NNp g _) (Kp le_rfl _ _))).symm
  refine ((HI.mk I.integral_prod_right (integral_integral_swap I).symm).mul cp).cg (fun x => ?_) ?_
  --> x : Space
  --> ⊢ cp * ∫ (x_1 : ℝ) in Set.Ioc 0 b, Function.uncurry (fun t x => ga v A x * KK t 0 (‖x - y‖ ^ 2)) (x_1, x) = ga v A x * Ph b (‖x - y‖ ^ 2)
  · simp only [Phi,intervalIntegral.integral_of_le h,Function.uncurry,integral_const_mul]; /-> ⊢ cp * (ga v A x * ∫ (a : ℝ) in Set.Ioc 0 b, KK a 0 (‖x - y‖ ^ 2)) = ga v A x * (cp * ∫ (a : ℝ) in Set.Ioc 0 b, KK a 0 (‖x - y‖ ^ 2) ∂volume) -/ ring
  --> ⊢ cp * ∫ (x : ℝ) in Set.Ioc 0 b, ∫ (y_1 : Space), ga v A y_1 * KK x 0 (‖y_1 - y‖ ^ 2) = Ph (hh b v) (‖A - y‖ ^ 2)
  · rw [PhK g.le,intervalIntegral.integral_of_le h]; congr 1
    --> ⊢ … = ∫ (x : ℝ) in Set.Ioc 0 b, KK x v (‖A - y‖ ^ 2) ∂volume
    exact setIntegral_congr_fun measurableSet_Ioc fun t m => (gaK m.1 g A y).e
lemma aene (y:Space) : ∀ᵐ x:Space, 0<‖x-y‖ := by
  filter_upwards [volume.ae_ne y] with x h using norm_pos_iff.2 (sub_ne_zero.2 h)
lemma hhe {t v:ℝ} (h:0<t) (g:0≤v) : hh t v=1/√(v+t⁻¹^2) := by
  rw [show v+t⁻¹^2=(1+v*t^2)/t^2 by field_simp; ring,sqrt_div (by positivity),sqrt_sq h.le]; /-> ⊢ hh t v = 1 / (√(1 + v * t ^ 2) / t) -/ simp [hh]
lemma gaC {v:ℝ} (g:0<v) (A y) (I:Integrable fun x => ga v A x*(1/‖x-y‖)) : ∫ x,ga v A x*(1/‖x-y‖)=Ph (1/√v) (‖A-y‖^2) := by
  refine tendsto_nhds_unique (tendsto_integral_filter_of_dominated_convergence (l:=atTop) (F:=fun b x => ga v A x*Ph b (‖x-y‖^2)) _ ?_ ?_ I ?_) ?_
  --> ⊢ ∀ᶠ (n : ℝ) in atTop, AEStronglyMeasurable (fun x => ga v A x * Ph n (‖x - y‖ ^ 2)) volume
  · filter_upwards [eventually_ge_atTop 0] with b h using (gaP h g A y).i.1
  --> ⊢ ∀ᶠ (n : ℝ) in atTop, ∀ᵐ (a : Space), ‖ga v A a * Ph n (‖a - y‖ ^ 2)‖ ≤ ga v A a * (1 / ‖a - y‖)
  · filter_upwards [eventually_ge_atTop 0] with b h
    --> b : ℝ;  h : 0 ≤ b  ⊢ ∀ᵐ (a : Space), ‖ga v A a * Ph b (‖a - y‖ ^ 2)‖ ≤ ga v A a * (1 / ‖a - y‖)
    filter_upwards [aene y] with x p
    --> x : Space;  p : 0 < ‖x - y‖  ⊢ ‖ga v A x * Ph b (‖x - y‖ ^ 2)‖ ≤ ga v A x * (1 / ‖x - y‖)
    exact (abs_of_nonneg (mul_nonneg (NNp g _).le (Ph0 h _))).trans_le (mul_le_mul_of_nonneg_left (Phle p h) (NNp g _).le)
  --> ⊢ ∀ᵐ (a : Space), Tendsto (fun n => ga v A a * Ph n (‖a - y‖ ^ 2)) atTop (𝓝 (ga v A a * (1 / ‖a - y‖)))
  · filter_upwards [aene y] with x p
    --> x : Space;  p : 0 < ‖x - y‖
    --> ⊢ Tendsto (fun n => ga v A x * Ph n (‖x - y‖ ^ 2)) atTop (𝓝 (ga v A x * (1 / ‖x - y‖)))
    simp only [Phi,← (Kinf p).2]
    --> ⊢ Tendsto (fun n => ga v A x * (cp * ∫ (t : ℝ) in 0..n, KK t 0 (‖x - y‖ ^ 2))) atTop (𝓝 (ga v A x * (cp * ∫ (t : ℝ) in Set.Ioi 0, KK t 0 (‖x - y‖ ^ 2))))
    exact ((intervalIntegral_tendsto_integral_Ioi 0 (Kinf p).1 tendsto_id).const_mul _).const_mul _
  --> ⊢ Tendsto (fun n => ∫ (a : Space), ga v A a * Ph n (‖a - y‖ ^ 2)) atTop (𝓝 (Ph (1 / √v) (‖A - y‖ ^ 2)))
  · have c : Continuous fun b => Ph b (‖A-y‖^2) := by
      simp only [Phi]; /-> ⊢ Continuous fun b => cp * ∫ (t : ℝ) in 0..b, KK t 0 (‖A - y‖ ^ 2) -/ exact continuous_const.mul (intervalIntegral.continuous_primitive (Kc le_rfl _).intervalIntegrable _)
    have d : Tendsto (fun t:ℝ => 1/√(v+t⁻¹^2)) atTop (𝓝 (1/√v)) := by
      simpa using (((tendsto_inv_atTop_zero (𝕜:=ℝ)).pow 2).const_add v).sqrt.inv₀ (by positivity)
    refine ((c.tendsto _).comp d).congr' ?_
    --> ⊢ ((fun b => Ph b (‖A - y‖ ^ 2)) ∘ fun t => 1 / √(v + t⁻¹ ^ 2)) =ᶠ[atTop] fun n => …
    filter_upwards [eventually_gt_atTop 0] with b h
    --> b : ℝ;  h : 0 < b
    --> ⊢ ((fun b => Ph b (‖A - y‖ ^ 2)) ∘ fun t => 1 / √(v + t⁻¹ ^ 2)) b = ∫ (a : Space), ga v A a * Ph b (‖a - y‖ ^ 2)
    rw [(gaP h.le g A y).e,hhe h g.le]; /-> ⊢ ((fun b => Ph b (‖A - y‖ ^ 2)) ∘ fun t => 1 / √(v + t⁻¹ ^ 2)) b = Ph (1 / √(v + b⁻¹ ^ 2)) (‖A - y‖ ^ 2) -/ rfl
def PD (K:ℝ→ℝ→ℝ) := ∀ (ι:Type) (s:Finset ι) (c v:ι→ℝ) (p:ι→Space), (∀ i∈s,0≤v i) → 0≤∑ i∈s,∑ j∈s,c i*c j*K (v i+v j) (‖p i-p j‖^2)
lemma Kpd {t:ℝ} (h:0<t) : PD (KK t) := by
  intro ι s c v p g
  --> ι : Type;  s : Finset ι;  c v : ι → ℝ;  p : ι → Space;  g : ∀ i ∈ s, 0 ≤ v i
  --> ⊢ 0 ≤ ∑ i ∈ s, ∑ j ∈ s, c i * c j * KK t (v i + v j) (‖p i - p j‖ ^ 2)
  have q (i) (m:i∈s) : 0<v i+1/t^2/2 := by have := g i m; /-> this : 0 ≤ v i -/ positivity
  refine (HI.sum s fun i m => HI.sum s fun j n => (show HI (fun x => (√π/t)^3*((c i*ga (v i+1/t^2/2) (p i) x)*(c j*ga (v j+1/t^2/2) (p j) x))) _ from ?_)).nn fun x => ?_
  --> i : ι;  m : i ∈ s;  j : ι;  n : j ∈ s
  --> ⊢ HI (fun x => (√π / t) ^ 3 * (c i * ga (v i + 1 / t ^ 2 / 2) (p i) x * (c j * ga (v j + 1 / t ^ 2 / 2) (p j) x))) (c i * c j * KK t (v i + v j) (‖p i - p j‖ ^ 2))
  · refine ((HI.mk (gami (q i m) (q j n) (p i) (p j)) (ga2 (q i m) (q j n) _ _)).mul ((√π/t)^3*c i*c j)).cg (fun x => by ring) ?_
    --> ⊢ (√π / t) ^ 3 * c i * c j * NN (v i + 1 / t ^ 2 / 2 + (v j + 1 / t ^ 2 / 2)) (‖p i - p j‖ ^ 2) = c i * c j * KK t (v i + v j) (‖p i - p j‖ ^ 2)
    rw [KN h (add_nonneg (g i m) (g j n)),add_add_add_comm,add_halves]; /-> ⊢ (√π / t) ^ 3 * c i * c j * NN (v i + v j + 1 / t ^ 2) (‖p i - p j‖ ^ 2) = c i * c j * ((√π / t) ^ 3 * NN (v i + v j + 1 / t ^ 2) (‖p i - p j‖ ^ 2)) -/ ring
  --> x : Space
  --> ⊢ 0 ≤ ∑ i ∈ s, ∑ i_1 ∈ s, (√π / t) ^ 3 * (c i * ga (v i + 1 / t ^ 2 / 2) (p i) x * (c i_1 * ga (v i_1 + 1 / t ^ 2 / 2) (p i_1) x))
  · simp only [← mul_sum,← sum_mul]; /-> ⊢ 0 ≤ (√π / t) ^ 3 * ((∑ i ∈ s, …) * ∑ i ∈ s, c i * ga (v i + 1 / t ^ 2 / 2) (p i) x) -/ exact mul_nonneg (by positivity) (mul_self_nonneg _)
lemma Ppd {t:ℝ} (h:0<t) : PD fun v => Ph (hh t v) := by
  intro ι s c v p g
  --> ι : Type;  s : Finset ι;  c v : ι → ℝ;  p : ι → Space;  g : ∀ i ∈ s, 0 ≤ v i
  --> ⊢ 0 ≤ ∑ i ∈ s, ∑ j ∈ s, c i * c j * (fun v => Ph (hh t v)) (v i + v j) (‖p i - p j‖ ^ 2)
  have := setIntegral_nonneg (μ:=volume) (measurableSet_Ioc (a:=0) (b:=t)) fun u m => Kpd m.1 ι s c v p g
  --> this : 0 ≤ ∫ (x : ℝ) in Set.Ioc 0 t, ∑ i ∈ s, ∑ j ∈ s, c i * c j * KK x (v i + v j) (‖p i - p j‖ ^ 2)
  simp only [← sum_product'] at this ⊢
  --> this : 0 ≤ ∫ (x : ℝ) in Set.Ioc 0 t, ∑ x_1 ∈ s ×ˢ s, c x_1.1 * c x_1.2 * KK x (v x_1.1 + v x_1.2) (‖p x_1.1 - p x_1.2‖ ^ 2)
  --> ⊢ 0 ≤ ∑ x ∈ s ×ˢ s, c x.1 * c x.2 * Ph (hh t (v x.1 + v x.2)) (‖p x.1 - p x.2‖ ^ 2)
  have q (i) (m:i∈s×ˢs) : 0≤v i.1+v i.2 := add_nonneg (g _ (mem_product.1 m).1) (g _ (mem_product.1 m).2)
  rw [integral_finset_sum _ fun i m => (Kc (q i m) _).integrableOn_Ioc.const_mul _] at this
  --> this : 0 ≤ ∑ i ∈ s ×ˢ s, ∫ (a : ℝ) in Set.Ioc 0 t, c i.1 * c i.2 * KK a (v i.1 + v i.2) (‖p i.1 - p i.2‖ ^ 2) ∂volume
  refine (mul_nonneg cp0.le this).trans_eq ?_
  --> ⊢ cp * ∑ i ∈ s ×ˢ s, ∫ (a : ℝ) in Set.Ioc 0 t, c i.1 * c i.2 * KK a (v i.1 + v i.2) (‖p i.1 - p i.2‖ ^ 2) ∂volume = …
  rw [mul_sum]; refine sum_congr rfl fun i m => ?_
  --> i : ι × ι;  m : i ∈ s ×ˢ s
  --> ⊢ cp * … = c i.1 * c i.2 * Ph (hh t (v i.1 + v i.2)) (‖p i.1 - p i.2‖ ^ 2)
  rw [PhK (q i m),intervalIntegral.integral_of_le h.le,integral_const_mul]; /-> ⊢ cp * (c i.1 * c i.2 * ∫ (a : ℝ) in Set.Ioc 0 t, … ∂volume) = c i.1 * c i.2 * (cp * ∫ (x : ℝ) in Set.Ioc 0 t, KK x (v i.1 + v i.2) (‖p i.1 - p i.2‖ ^ 2) ∂volume) -/ ring
lemma tri {n} (f:Fin n→Fin n→ℝ) (h:∀ i j,f i j=f j i) : ∑ i,∑ j,f i j=2*∑ i,∑ j∈Iio i,f i j+∑ i,f i i := …  -- left out, as it's much like another proof
lemma PD.ons {K} (h:PD K) {n} (x:Fin n→Space) (c:Fin n→ℝ) {ι:Type} (s:Finset ι) (q v:ι→ℝ) (p:ι→Space) (g:∀ i∈s,0≤v i) :
    ∑ i,c i*(∑ k∈s,q k*K (v k) (‖x i-p k‖^2)-c i*(K 0 0/2))-(∑ k∈s,∑ m∈s,q k*q m*K (v k+v m) (‖p k-p m‖^2))/2 ≤ ∑ i,∑ j∈Iio i,c i*c j*K 0 (‖x i-x j‖^2) := by
  have := h _ (univ.disjSum s) (Sum.elim c (fun k => -q k)) (Sum.elim (fun _ => 0) v) (Sum.elim x p) (by simpa using g)
  --> this : 0 ≤ ∑ i ∈ univ.disjSum s, ∑ j ∈ univ.disjSum s, Sum.elim c (fun k => -q k) i * Sum.elim c (fun k => -q k) j * K (Sum.elim (fun x => 0) v i + Sum.elim (fun x => 0) v j) (‖Sum.elim x p i - Sum.elim x p j‖ ^ 2)
  simp only [sum_disjSum,Sum.elim_inl,Sum.elim_inr,sum_add_distrib,add_zero,zero_add,mul_neg,neg_mul,neg_neg,sum_neg_distrib] at this
  --> this : 0 ≤ ∑ x_1, ∑ x_2, c x_1 * c x_2 * K 0 (‖x x_1 - x x_2‖ ^ 2) + -∑ x_1 ∈ s, ∑ x_2, q x_1 * c x_2 * K (v x_1) (‖p x_1 - x x_2‖ ^ 2) + -(∑ x_1, ∑ x_2 ∈ s, c x_1 * q x_2 * K (v x_2) (‖x x_1 - p x_2‖ ^ 2) + -∑ x ∈ s, ∑ x_1 ∈ s, q x * q x_1 * K (v x + v x_1) (‖p x - p x_1‖ ^ 2))
  rw [tri _ (fun i j => by rw [norm_sub_rev]; ring),sum_comm (s:=s) (t:=univ)] at this
  --> this : 0 ≤ 2 * ∑ i, ∑ j < i, c i * c j * K 0 (‖x i - x j‖ ^ 2) + ∑ i, c i * c i * K 0 (‖x i - x i‖ ^ 2) + -∑ y, ∑ x_1 ∈ s, q x_1 * c y * K (v x_1) (‖p x_1 - x y‖ ^ 2) + …
  simp only [norm_sub_rev (p _) (x _),mul_comm (q _) (c _),sub_self,norm_zero,zero_pow two_ne_zero] at this
  --> this : 0 ≤ … + ∑ x, c x * c x * K 0 0 + -… + -(∑ x_1, ∑ x_2 ∈ s, c x_1 * q x_2 * K (v x_2) (‖x x_1 - p x_2‖ ^ 2) + …)
  simp only [mul_sub,sum_sub_distrib,← mul_div_assoc,← sum_div,mul_assoc,← mul_sum] at this ⊢
  --> this : 0 ≤ 2 * ∑ x_1, c x_1 * ∑ i < x_1, c i * K 0 (‖x x_1 - x i‖ ^ 2) + ∑ x, c x * (c x * K 0 0) + -∑ x_1, c x_1 * ∑ i ∈ s, q i * K (v i) (‖x x_1 - p i‖ ^ 2) + -(∑ x_1, c x_1 * ∑ i ∈ s, q i * K (v i) (‖x x_1 - p i‖ ^ 2) + -∑ x ∈ s, q x * ∑ i ∈ s, q i * K (v x + v i) (‖p x - p i‖ ^ 2))
  --> ⊢ ∑ x_1, c x_1 * ∑ k ∈ s, q k * K (v k) (‖x x_1 - p k‖ ^ 2) - (∑ i, c i * (c i * K 0 0)) / 2 - (∑ x ∈ s, q x * ∑ i ∈ s, q i * K (v x + v i) (‖p x - p i‖ ^ 2)) / 2 ≤ ∑ x_1, c x_1 * ∑ i < x_1, c i * K 0 (‖x x_1 - x i‖ ^ 2)
  linarith
/-- Bounded and measurable. -/
structure BM {α} [MeasurableSpace α] (f:α→ℝ) : Prop where
  m : Measurable f
  b : ∃ C,∀ x,‖f x‖≤C
section
variable {α β:Type} [MeasurableSpace α] [MeasurableSpace β] {f g:α→ℝ}
lemma BM.mul (h:BM f) (k:BM g) : BM fun x => f x*g x := by
  obtain ⟨a,p⟩ := h.b; obtain ⟨b,q⟩ := k.b
  --> a : ℝ;  p : ∀ (x : α), ‖f x‖ ≤ a;  b : ℝ;  q : ∀ (x : α), ‖g x‖ ≤ b
  exact ⟨h.m.mul k.m,a*b,fun x => norm_mul_le_of_le (p x) (q x)⟩
lemma BM.comp (h:BM f) {p:β→α} (k:Measurable p) : BM fun x => f (p x) := ⟨h.m.comp k,h.b.imp fun _ h _ => h _⟩
lemma BM.int {μ:Measure α} (h:BM f) (k:Integrable g μ) : Integrable (fun x => f x*g x) μ :=
  h.b.elim fun _ p => k.bdd_mul h.m.aestronglyMeasurable (.of_forall p)
end
def Nice (f:Space→ℝ) := BM f ∧ Integrable f
lemma Nice.mul {f g} (h:Nice f) (k:Nice g) : Nice fun x => f x*g x := ⟨h.1.mul k.1,h.1.int k.2⟩
lemma gan {v:ℝ} (h:0<v) (A) : Nice (ga v A) := by
  refine ⟨⟨(gac v A).measurable,NN v 0,fun x => (abs_of_pos (NNp h _)).trans_le ?_⟩,gai h A⟩
  --> x : Space  ⊢ NN v (‖x - A‖ ^ 2) ≤ NN v 0
  unfold NN; gcongr; /-> ⊢ 0 ≤ ‖x - A‖ ^ 2 -/ positivity
lemma Nice.cou {f} (h:Nice f) : ∃ C,∀ y,Integrable (fun x => f x*(1/‖x-y‖)) ∧ ∫ x,‖f x*(1/‖x-y‖)‖≤C := by
  let k (r:ℝ) := rexp (1-r^2)/r
  have I : Integrable fun x:Space => k ‖x‖ := by
    rw [integrable_fun_norm_addHaar]
    --> ⊢ IntegrableOn (fun y => y ^ (Module.finrank ℝ Space - 1) • k y) (Set.Ioi 0) volume
    refine ((integrable_mul_exp_neg_mul_sq one_pos).const_mul (rexp 1)).integrableOn.congr_fun (fun r (m:0<r) => ?_) measurableSet_Ioi
    --> r : ℝ;  m : 0 < r
    --> ⊢ (fun x => rexp 1 * (x * rexp (-1 * x ^ 2))) r = r ^ (Module.finrank ℝ Space - 1) • k r
    simp [k,sub_eq_add_neg,exp_add]; /-> ⊢ rexp 1 * (r * rexp (-r ^ 2)) = r ^ 2 * (rexp 1 * rexp (-r ^ 2) / r) -/ field_simp
  obtain ⟨C,p⟩ := h.1.b
  --> C : ℝ;  p : ∀ (x : Space), ‖f x‖ ≤ C
  have C0 := (norm_nonneg _).trans (p 0)
  --> C0 : 0 ≤ C
  refine ⟨(∫ x,‖f x‖)+C*∫ x:Space,k ‖x‖,fun y => ?_⟩
  --> y : Space  ⊢ … ∧ … ≤ (∫ (x : Space), ‖f x‖) + C * ∫ (x : Space), k ‖x‖
  have J := (hI h.2.norm).add ((HI.mk (I.comp_sub_right y) (integral_sub_right_eq_self (fun x:Space => k ‖x‖) y)).mul C)
  --> J : HI (fun x => ‖f x‖ + C * k ‖x - y‖) ((∫ (x : Space), ‖f x‖) + C * ∫ (x : Space), k ‖x‖ ∂volume)
  have b (x) : ‖f x*(1/‖x-y‖)‖≤‖f x‖+C*k ‖x-y‖ := by
    rw [mul_one_div,norm_div,norm_norm]; simp only [k]
    --> ⊢ ‖f x‖ / ‖x - y‖ ≤ ‖f x‖ + C * (rexp (1 - ‖x - y‖ ^ 2) / ‖x - y‖)
    rcases le_total 1 ‖x-y‖ with l|l
    --> l : 1 ≤ ‖x - y‖
    · exact le_add_of_le_of_nonneg (div_le_self (norm_nonneg _) l) (by positivity)
    --> l : ‖x - y‖ ≤ 1
    · refine le_add_of_nonneg_of_le (norm_nonneg _) ?_
      --> ⊢ ‖f x‖ / ‖x - y‖ ≤ C * (rexp (1 - ‖x - y‖ ^ 2) / ‖x - y‖)
      rw [← mul_div_assoc]; gcongr
      --> ⊢ ‖f x‖ ≤ C * rexp (1 - ‖x - y‖ ^ 2)
      exact (p x).trans (le_mul_of_one_le_right C0 (one_le_exp (by nlinarith [norm_nonneg (x-y)])))
  have L := J.i.mono' (h.1.m.mul (by fun_prop)).aestronglyMeasurable (.of_forall b)
  --> L : Integrable (f * fun x => 1 / ‖x - y‖) volume
  exact ⟨L,(hI L.norm).le J (.of_forall b)⟩
lemma Nice.ci {f} (h:Nice f) (y) : Integrable fun x => f x*(1/‖x-y‖) := h.cou.elim fun _ p => (p y).1
abbrev Cf (n) := Fin n→Space
def ins {n} (i:Fin (n+1)) (z:Space) (y:Cf n) : Cf (n+1) := i.insertNth z y
@[simp] lemma ins1 {n} (i:Fin (n+1)) (z y) : ins i z y i=z := by simp [ins]
@[simp] lemma ins2 {n} (i:Fin (n+1)) (z y j) : ins i z y (i.succAbove j)=y j := by simp [ins]
lemma insI {n} (i:Fin (n+1)) (f:Cf (n+1)→ℝ) : Integrable (fun p:Space×Cf n => f (ins i p.1 p.2)) (volume.prod volume) ↔ Integrable f := …  -- left out, as it's much like another proof
lemma slic {n} (i:Fin (n+1)) {f:Cf (n+1)→ℝ} (h:Integrable f) : HI (fun y => ∫ z,f (ins i z y)) (∫ x,f x) :=
  ⟨((insI i f).2 h).integral_prod_right,(integral_prod_symm _ ((insI i f).2 h)).symm.trans ((volume_preserving_piFinSuccAbove (fun _ => Space) i).symm.integral_comp' f)⟩
lemma hprod {n} {f:Fin n→Space→ℝ} (h:∀ k,Integrable (f k)) : HI (fun x:Cf n => ∏ k,f k (x k)) (∏ k,∫ z,f k z) :=
  ⟨Integrable.fintype_prod h,integral_fintype_prod_eq_prod f⟩
lemma one_b {n} {f:Fin n→Space→ℝ} (h:∀ k,Integrable (f k)) (i) {g:Space→ℝ} {a} (p:HI g a) :
    HI (fun x:Cf n => g (x i)*∏ k∈univ.erase i,f k (x k)) (a*∏ k∈univ.erase i,∫ z,f k z) := by
  refine (hprod (f:=fun k => if k=i then g else f k) (fun k => by split_ifs; exacts [p.i,h k])).cg (fun x => ?_) ?_ <;>
  · rw [← mul_prod_erase _ _ (mem_univ i)]; simp only [if_true,p.e]; congr 1
    exact prod_congr rfl fun k m => by rw [if_neg (ne_of_mem_erase m)]
def cou (f g:Space→ℝ) := ∫ y,(∫ x,f x*(1/‖x-y‖))*g y
lemma Nice.pot {f} (h:Nice f) : BM (fun y => ∫ x,‖f x*(1/‖x-y‖)‖) ∧ BM (fun y => ∫ x,f x*(1/‖x-y‖)) := by
  obtain ⟨C,p⟩ := h.cou
  --> C : ℝ
  --> p : ∀ (y : Space), Integrable (fun x => f x * (1 / ‖x - y‖)) volume ∧ ∫ (x : Space), ‖f x * (1 / ‖x - y‖)‖ ≤ C
  have := h.1.m
  --> this : Measurable f
  have m : Measurable fun q:Space×Space => f q.2*(1/‖q.2-q.1‖) := by fun_prop
  exact ⟨⟨m.norm.stronglyMeasurable.integral_prod_right'.measurable,C,fun y => (abs_of_nonneg (by positivity)).trans_le (p y).2⟩,
    m.stronglyMeasurable.integral_prod_right'.measurable,C,fun y => (norm_integral_le_integral_norm _).trans (p y).2⟩
lemma two_b {n} {f:Fin (n+1)→Space→ℝ} (h:∀ k,Nice (f k)) {i j} (ne:j≠i) :
    HI (fun x:Cf (n+1) => (∏ k,f k (x k))*(1/‖x i-x j‖)) (cou (f i) (f j)*∏ k∈(univ.erase i).erase j,∫ z,f k z) := by
  obtain ⟨j,rfl⟩ := Fin.exists_succAbove_eq ne
  --> j : Fin n;  ne : i.succAbove j ≠ i
  --> ⊢ HI (fun x => (∏ k, f k (x k)) * (1 / ‖x i - x (i.succAbove j)‖)) (cou (f i) (f (i.succAbove j)) * ∏ k ∈ (univ.erase i).erase (i.succAbove j), ∫ (z : Space), f k z)
  have e (z y) : (∏ k,f k (ins i z y k))*(1/‖ins i z y i-ins i z y (i.succAbove j)‖)=f i z*(1/‖z-y j‖)*∏ k,f (i.succAbove k) (y k) := by
    rw [Fin.prod_univ_succAbove _ i]; simp only [ins1,ins2]; /-> ⊢ (f i z * ∏ x, f (i.succAbove x) (y x)) * (1 / ‖z - y j‖) = f i z * (1 / ‖z - y j‖) * ∏ x, f (i.succAbove x) (y x) -/ ring
  have m := fun k => (h k).1.m
  --> m : ∀ (k : Fin (n + 1)), Measurable (f k)
  have I : Integrable fun x:Cf (n+1) => (∏ k,f k (x k))*(1/‖x i-x (i.succAbove j)‖) := by
    rw [← insI i]; simp only [e]
    --> ⊢ Integrable (fun p => f i p.1 * (1 / ‖p.1 - p.2 j‖) * ∏ k, f (i.succAbove k) (p.2 k)) (volume.prod volume)
    rw [integrable_prod_iff' (Measurable.aestronglyMeasurable (by fun_prop))]
    --> ⊢ (∀ᵐ (y : Cf n), Integrable (fun x => f i (x, y).1 * (1 / ‖(x, y).1 - (x, y).2 j‖) * ∏ k, f (i.succAbove k) ((x, y).2 k)) volume) ∧ Integrable (fun y => ∫ (x : Space), ‖f i (x, y).1 * (1 / ‖(x, y).1 - (x, y).2 j‖) * ∏ k, f (i.succAbove k) ((x, y).2 k)‖) volume
    dsimp only
    --> ⊢ (∀ᵐ (y : Cf n), Integrable (fun x => f i x * (1 / ‖x - y j‖) * ∏ k, f (i.succAbove k) (y k)) volume) ∧ Integrable (fun y => ∫ (x : Space), ‖f i x * (1 / ‖x - y j‖) * ∏ k, f (i.succAbove k) (y k)‖) volume
    refine ⟨.of_forall fun y => ((h i).ci _).mul_const _,?_⟩
    --> ⊢ Integrable (fun y => ∫ (x : Space), ‖f i x * (1 / ‖x - y j‖) * ∏ k, f (i.succAbove k) (y k)‖) volume
    simp only [norm_mul (_*_),integral_mul_const]
    --> ⊢ Integrable (fun y => (∫ (a : Space), ‖f i a * (1 / ‖a - y j‖)‖) * ‖∏ k, f (i.succAbove k) (y k)‖) volume
    exact ((h i).pot.1.comp (measurable_pi_apply j)).int (hprod fun k => (h _).2).i.norm
  refine ⟨I,?_⟩
  --> ⊢ ∫ (x : Cf (n + 1)), … = cou (f i) (f (i.succAbove j)) * …
  rw [← (slic i I).e]; simp only [e,integral_mul_const]
  --> ⊢ ∫ (x : Cf n), (∫ (a : Space), f i a * (1 / ‖a - x j‖)) * ∏ k, f (i.succAbove k) (x k) = …
  refine ((one_b (fun k => (h (i.succAbove k)).2) j (hI ((h i).pot.2.int (h (i.succAbove j)).2))).cg (fun y => ?_) ?_).e
  --> y : Cf n
  --> ⊢ (∫ (x : Space), f i x * (1 / ‖x - y j‖)) * f (i.succAbove j) (y j) * ∏ k ∈ univ.erase j, f (i.succAbove k) (y k) = (∫ (a : Space), f i a * (1 / ‖a - y j‖)) * ∏ k, f (i.succAbove k) (y k)
  · rw [← mul_prod_erase _ _ (mem_univ j),mul_assoc]
  --> ⊢ (∫ (x : Space), (∫ (x_1 : Space), f i x_1 * (1 / ‖x_1 - x‖)) * f (i.succAbove j) x) * ∏ k ∈ univ.erase j, ∫ (z : Space), f (i.succAbove k) z = …
  · congr 1
    --> ⊢ ∏ k ∈ univ.erase j, ∫ (z : Space), f (i.succAbove k) z = ∏ k ∈ (univ.erase i).erase (i.succAbove j), ∫ (z : Space), f k z
    rw [Fin.univ_succAbove n i,erase_cons]
    --> ⊢ … = ∏ k ∈ (Finset.map i.succAboveEmb univ).erase (i.succAbove j), ∫ (z : Space), f k z
    exact (prod_map _ i.succAboveEmb (fun k => ∫ z,f k z)).symm.trans (by rw [map_erase]; /-> ⊢ ∏ x ∈ … (i.succAboveEmb j), ∫ (z : Space), f x z = ∏ k ∈ (Finset.map i.succAboveEmb univ).erase (i.succAbove j), ∫ (z : Space), f k z -/ rfl)
lemma csi {n} {g W:Cf n→ℝ} (c:Continuous g) (s:HasCompactSupport g) (h:∀ f,Nice f → Integrable fun x:Cf n => (∏ k,f (x k))*W x) : Integrable fun x => W x*g x := by
  have p (x:Cf n) : ∏ k,ga 1 0 (x k)≠0 := (prod_pos fun _ _ => NNp one_pos _).ne'
  have d : Continuous fun x => g x*(∏ k,ga 1 0 (x k))⁻¹ := c.mul (Continuous.inv₀ (by fun_prop) p)
  refine ((BM.mk d.measurable (d.bounded_above_of_compact_support s.mul_right)).int (h _ (gan one_pos 0))).congr (.of_forall fun x => ?_)
  --> x : Cf n
  --> ⊢ (fun x => g x * (∏ k, ga 1 0 (x k))⁻¹ * ((∏ k, ga 1 0 (x k)) * W x)) x = (fun x => W x * g x) x
  have := p x; dsimp only; /-> this : ∏ k, ga 1 0 (x k) ≠ 0  ⊢ g x * (∏ k, ga 1 0 (x k))⁻¹ * ((∏ k, ga 1 0 (x k)) * W x) = W x * g x -/ field_simp
end
noncomputable section
open MeasureTheory Finset Real Filter Topology
abbrev Sp := Metric.sphere (0:Space) 1
def sg : Measure Sp := (volume:Measure Space).toSphere
instance : IsFiniteMeasure sg := by unfold sg; infer_instance
lemma sint {f:Sp→ℝ} (h:Continuous f) : Integrable f sg := h.integrable_of_hasCompactSupport (.of_compactSpace _)
lemma sp1 (w:Sp) : w.1 0^2+w.1 1^2+w.1 2^2=1 := by
  simpa [Fin.sum_univ_three] using (EuclideanSpace.norm_sq_eq w.1).symm
lemma polar {f:Space→ℝ} (h:Integrable f) : ∫ x,f x=∫ r in Set.Ioi (0:ℝ),r^2*∫ w,f (r•w.1) ∂sg := …  -- left out, as it's proved elsewhere
lemma nsm {r:ℝ} (h:0<r) (w:Sp) : ‖r•w.1‖=r := by simp [norm_smul,h.le]
lemma rotinv (R:Space≃ₗᵢ[ℝ]Space) {f:Space→ℝ} (h:Continuous f) : ∫ w,f (R w.1) ∂sg=∫ w,f w.1 ∂sg := …  -- left out, as it's proved elsewhere
def ee (k:Fin 3) : Space := EuclideanSpace.single k 1
def rv (a:Fin 3) (x:Space) : Space := x a•ee (a+1)-x (a+1)•ee a
def pl (a:Fin 3) (x:Space) : Space := x a•ee a+x (a+1)•ee (a+1)
def rot (a:Fin 3) (t:ℝ) : Space→ₗᵢ[ℝ]Space where
  toFun x := x+(cos t-1)•pl a x+sin t•rv a x
  map_add' x y := by simp only [pl,rv,PiLp.add_apply]; module
  map_smul' c x := by simp only [pl,rv,PiLp.smul_apply,smul_eq_mul,RingHom.id_apply]; module
  norm_map' x := by
    rw [EuclideanSpace.norm_eq,EuclideanSpace.norm_eq]; congr 1
    have := sin_sq_add_cos_sq t
    fin_cases a <;> simp [pl,rv,ee,Fin.sum_univ_three] <;> grind
def LL (a:Fin 3) (f:Space→ℝ) (x:Space) := fderiv ℝ f x (rv a x)
lemma LLc {f} (h:ContDiff ℝ 1 f) (a) : Continuous (LL a f) := (h.continuous_fderiv one_ne_zero).clm_apply (by unfold rv; fun_prop)
lemma sder {F G:ℝ→Sp→ℝ} (f:∀ t,Continuous (F t)) (g:Continuous G.uncurry) (d:∀ t w,HasDerivAt (F · w) (G t w) t) (t) : HasDerivAt (fun t => ∫ w,F t w ∂sg) (∫ w,G t w ∂sg) t := …  -- left out, as it's proved elsewhere
lemma LL0 {f} (h:ContDiff ℝ 1 f) (a) : ∫ w,LL a f w.1 ∂sg=0 := …  -- left out, as it's proved elsewhere
def C1 : Subalgebra ℝ (Space→ℝ) where
  carrier := {f | ContDiff ℝ 1 f}
  mul_mem' := fun {f g} (a:ContDiff ℝ 1 f) (b:ContDiff ℝ 1 g) => a.mul b
  add_mem' := fun {f g} (a:ContDiff ℝ 1 f) (b:ContDiff ℝ 1 g) => a.add b
  algebraMap_mem' c := (contDiff_const : ContDiff ℝ 1 fun _:Space => c)
lemma c1 (f:C1) : ContDiff ℝ 1 f.1 := f.2
lemma c1d (f:C1) (x) : DifferentiableAt ℝ f.1 x := (c1 f).differentiable one_ne_zero x
def rs : C1→ₐ[ℝ]C(Sp,ℝ) where
  toFun f := ⟨fun w => f.1 w,(c1 f).continuous.comp continuous_subtype_val⟩
  map_one' := rfl
  map_zero' := rfl
  map_mul' _ _ := rfl
  map_add' _ _ := rfl
  commutes' _ := rfl
def Ls (a:Fin 3) : C1→ₗ[ℝ]C(Sp,ℝ) where
  toFun f := ⟨fun w => LL a f.1 w,(LLc f.2 a).comp continuous_subtype_val⟩
  map_add' f g := by ext w; /-> w : ↑Sp  ⊢ { toFun := fun w => LL a ↑(f + g) ↑w, continuous_toFun := ⋯ } w = ({ toFun := fun w => LL a ↑f ↑w, continuous_toFun := ⋯ } + { toFun := fun w => LL a ↑g ↑w, continuous_toFun := ⋯ }) w -/ simp [LL,fderiv_add (c1d f _) (c1d g _)]
  map_smul' c f := by ext w; /-> w : ↑Sp  ⊢ { toFun := fun w => LL a ↑(c • f) ↑w, continuous_toFun := ⋯ } w = ((RingHom.id ℝ) c • { toFun := fun w => LL a ↑f ↑w, continuous_toFun := ⋯ }) w -/ simp [LL,fderiv_const_smul (c1d f _)]
lemma Lmul (a f g) : Ls a (f*g)=rs f*Ls a g+rs g*Ls a f := by
  ext w; /-> w : ↑Sp  ⊢ ((Ls a) (f * g)) w = (rs f * (Ls a) g + rs g * (Ls a) f) w -/ simp [Ls,rs,LL,fderiv_mul (c1d f _) (c1d g _)] <;> rfl
def SI : C(Sp,ℝ)→ₗ[ℝ]ℝ where
  toFun f := ∫ w,f w ∂sg
  map_add' f g := integral_add (sint f.2) (sint g.2)
  map_smul' c f := integral_const_mul c _
lemma SIa (f) : SI f=∫ w,f w ∂sg := rfl
lemma SIp (f) : 0≤SI (f*f) := integral_nonneg fun w => mul_self_nonneg (f w)
lemma SIc : Continuous SI := AddMonoidHomClass.continuous_of_bound SI (sg.real Set.univ) fun f => by
  rw [mul_comm]; exact norm_integral_le_of_norm_le_const (.of_forall f.norm_coe_le_norm)
lemma ibp (a f g) : SI (rs f*Ls a g)= -SI (Ls a f*rs g) := by
  have : SI (Ls a (f*g))=0 := LL0 (f*g).2 a
  rw [Lmul,map_add,mul_comm (rs g)] at this; /-> this : SI (rs f * (Ls a) g) + SI ((Ls a) f * rs g) = 0 -/ linarith
abbrev Po := MvPolynomial (Fin 3) ℝ
def xx (k:Fin 3) : C1 := ⟨EuclideanSpace.proj (𝕜:=ℝ) k,(EuclideanSpace.proj (𝕜:=ℝ) k).contDiff (n:=1)⟩
def ev : Po→ₐ[ℝ]C1 := MvPolynomial.aeval xx
@[simp] lemma rsx (k w) : rs (xx k) w=w.1 k := rfl
def ip : C1→ₗ[ℝ]C1→ₗ[ℝ]ℝ := ((LinearMap.mul ℝ _).compl₁₂ rs.toLinearMap rs.toLinearMap).compr₂ SI
def en : C1→ₗ[ℝ]C1→ₗ[ℝ]ℝ := ∑ a,((LinearMap.mul ℝ _).compl₁₂ (Ls a) (Ls a)).compr₂ SI
lemma ipa (f g) : ip f g=SI (rs f*rs g) := rfl
lemma ena (f g) : en f g=∑ a,SI (Ls a f*Ls a g) := by simp [en]
lemma ips (f g) : ip f g=ip g f := by simp [ipa,mul_comm]
lemma ens (f g) : en f g=en g f := by simp [ena,mul_comm]
def lam (n:ℕ) : ℝ := n*(n+1)
lemma lamm : StrictMono lam := fun a b h => by unfold lam; gcongr
def Ei (n:ℕ) : Submodule ℝ C1 := LinearMap.eqLocus en (lam n•ip)
lemma mEi {n f} : f∈Ei n ↔ ∀ g,en f g=lam n*ip f g := LinearMap.ext_iff
lemma Eio {n m f g} (h:f∈Ei n) (k:g∈Ei m) (e:n≠m) : ip f g=0 := by
  have a := mEi.1 h g; rw [ens,mEi.1 k,ips] at a
  --> a : lam m * (ip f) g = lam n * (ip f) g
  by_contra c; /-> c : ¬(ip f) g = 0  ⊢ False -/ exact e (lamm.injective (mul_right_cancel₀ c a).symm)
section
open MvPolynomial
@[simp] lemma evX (k) : ev (X k)=xx k := aeval_X _ _
def LP (a:Fin 3) (p:Po) : Po := X a*pderiv (a+1) p-X (a+1)*pderiv a p
lemma Lev (a p) : Ls a (ev p)=rs (ev (LP a p)) := by
  induction p using MvPolynomial.induction_on with
  | C c =>
    --> c : ℝ  ⊢ (Ls a) (ev (C c)) = rs (ev (LP a (C c)))
    have : (ev (C c)).1=fun _ => c := by rw [ev,aeval_C]; /-> ⊢ ↑((algebraMap ℝ ↥C1) c) = fun x => c -/ rfl
    --> this : ↑(ev (C c)) = fun x => c
    ext w; change fderiv ℝ (ev (C c)).1 _ _=_; rw [this]; /-> w : ↑Sp  ⊢ (fderiv ℝ (fun x => c) ↑w) (rv a ↑w) = (rs (ev (LP a (C c)))) w -/ simp [LP]
  --> p q : MvPolynomial (Fin 3) ℝ;  h : (Ls a) (ev p) = rs (ev (LP a p))
  --> k : (Ls a) (ev q) = rs (ev (LP a q))  ⊢ (Ls a) (ev (p + q)) = rs (ev (LP a (p + q)))
  | add p q h k => simp only [map_add,h,k,LP,map_sub,map_mul]; /-> ⊢ rs (ev (X a)) * rs (ev ((pderiv (a + 1)) p)) - rs (ev (X (a + 1))) * rs (ev ((pderiv a) p)) + (rs (ev (X a)) * rs (ev ((pderiv (a + 1)) q)) - rs (ev (X (a + 1))) * rs (ev ((pderiv a) q))) = rs (ev (X a)) * (rs (ev ((pderiv (a + 1)) p)) + rs (ev ((pderiv (a + 1)) q))) - rs (ev (X (a + 1))) * (rs (ev ((pderiv a) p)) + rs (ev ((pderiv a) q))) -/ ring
  | mul_X p k h =>
    --> p : MvPolynomial (Fin 3) ℝ;  k : Fin 3;  h : (Ls a) (ev p) = rs (ev (LP a p))
    --> ⊢ (Ls a) (ev (p * X k)) = rs (ev (LP a (p * X k)))
    have : Ls a (xx k)=rs (ev (LP a (X k))) := by
      ext w; change fderiv ℝ (EuclideanSpace.proj (𝕜:=ℝ) k) _ _=_
      --> w : ↑Sp  ⊢ (fderiv ℝ ⇑(EuclideanSpace.proj k) ↑w) (rv a ↑w) = (rs (ev (LP a (X k)))) w
      rw [ContinuousLinearMap.fderiv]
      --> ⊢ (EuclideanSpace.proj k) (rv a ↑w) = (rs (ev (LP a (X k)))) w
      fin_cases a <;> fin_cases k <;> simp [LP,rv,ee]
    simp only [map_mul,Lmul,h,evX,this,LP,pderiv_mul,map_sub,map_add]; /-> ⊢ rs (ev p) * (rs (xx a) * rs (ev ((pderiv (a + 1)) (X k))) - rs (xx (a + 1)) * rs (ev ((pderiv a) (X k)))) + rs (xx k) * (rs (xx a) * rs (ev ((pderiv (a + 1)) p)) - rs (xx (a + 1)) * rs (ev ((pderiv a) p))) = rs (xx a) * (rs (ev ((pderiv (a + 1)) p)) * rs (xx k) + rs (ev p) * rs (ev ((pderiv (a + 1)) (X k)))) - rs (xx (a + 1)) * (rs (ev ((pderiv a) p)) * rs (xx k) + rs (ev p) * rs (ev ((pderiv a) (X k)))) -/ ring
def lap (p:Po) : Po := ∑ k,pderiv k (pderiv k p)
def eul (p:Po) : Po := ∑ k,X k*pderiv k p
lemma weak {n} {p:Po} (h:p.IsHomogeneous n) (g) : en (ev p) g=lam n*ip (ev p) g-ip (ev (lap p)) g := by
  have a : ∑ a,LP a (LP a p)=(X 0^2+X 1^2+X 2^2)*lap p-(eul (eul p)+eul p) := by
    simp [LP,lap,eul,Fin.sum_univ_three]; ring
  have e : eul p=n•p := h.sum_X_mul_pderiv
  have b : eul (eul p)+eul p=lam n•p := by
    have : eul (n•p)=n•eul p := by simp only [eul,map_nsmul,Finset.smul_sum,mul_smul_comm]
    rw [e,this,e,lam]; /-> ⊢ n • n • p + n • p = (↑n * (↑n + 1)) • p -/ module
  have c : rs (ev (X 0^2+X 1^2+X 2^2))=1 := by ext w; /-> w : ↑Sp  ⊢ (rs (ev (X 0 ^ 2 + X 1 ^ 2 + X 2 ^ 2))) w = 1 w -/ simpa using sp1 w
  rw [b] at a
  --> a : ∑ a, LP a (LP a p) = (X 0 ^ 2 + X 1 ^ 2 + X 2 ^ 2) * lap p - lam n • p
  have d := congrArg (fun p => SI (rs (ev p)*rs g)) a
  --> d : SI (rs (ev (∑ a, LP a (LP a p))) * rs g) = SI (rs (ev ((X 0 ^ 2 + X 1 ^ 2 + X 2 ^ 2) * lap p - lam n • p)) * rs g)
  simp only [map_sum,sum_mul,map_sub,map_mul,c,one_mul,sub_mul,map_smul,smul_mul_assoc,smul_eq_mul] at d
  --> d : ∑ x, SI (rs (ev (LP x (LP x p))) * rs g) = SI (rs (ev (lap p)) * rs g) - lam n * SI (rs (ev p) * rs g)
  rw [ena,sum_congr rfl fun a _ => by rw [Lev,ibp,Lev],sum_neg_distrib,d,ipa,ipa]; /-> ⊢ -(SI (rs (ev (lap p)) * rs g) - lam n * SI (rs (ev p) * rs g)) = lam n * SI (rs (ev p) * rs g) - SI (rs (ev (lap p)) * rs g) -/ ring
lemma lap0 {n} {p:Po} (h:p.IsHomogeneous n) (l:n≤1) : ev p∈Ei n := by
  have : lap p=0 := sum_eq_zero fun k _ => by
    --> k : Fin 3;  x✝ : k ∈ univ  ⊢ (pderiv k) ((pderiv k) p) = 0
    have := h.pderiv (i:=k)
    --> this : ((pderiv k) p).IsHomogeneous (n - 1)
    rw [show n-1=0 by omega,← totalDegree_zero_iff_isHomogeneous,totalDegree_eq_zero_iff_eq_C] at this
    --> this : (pderiv k) p = C (coeff 0 ((pderiv k) p))
    rw [this,pderiv_C]
  exact mEi.2 fun g => by simp [weak h,this]
lemma homE (V:ℕ→Submodule ℝ C1) (v1:∀ n,V n≤Ei n) (v2:∀ n,¬n≤1 → Ei n≤V n) (v3:∀ n≤1,∀ p:Po,p.IsHomogeneous n → ev p∈V n) (n) : ∀ p:Po,p.IsHomogeneous n → ev p∈⨆ k:Fin (n+1),V k := by
  induction n using Nat.strong_induction_on with | _ n ih => ?_
  --> ih : ∀ m < n, ∀ (p : Po), IsHomogeneous p m → ev p ∈ ⨆ k, V ↑k
  intro p h
  --> p : Po;  h : IsHomogeneous p n
  by_cases l:n≤1
  --> l : n ≤ 1
  · exact Submodule.mem_iSup_of_mem (Fin.last n) (v3 n l p h)
  --> l : ¬n ≤ 1
  have := ih (n-1-1) (by omega) (lap p) (IsHomogeneous.sum _ _ _ fun k _ => h.pderiv.pderiv)
  --> this : ev (lap p) ∈ ⨆ k, V ↑k
  obtain ⟨q,m,e⟩ : ∃ q∈⨆ k:Fin (n+1),V k,∀ g,en q g=lam n*ip q g-ip (ev (lap p)) g := by
    generalize ev (lap p)=f at this
    --> f : ↥C1;  this : f ∈ ⨆ k, V ↑k
    --> ⊢ ∃ q ∈ ⨆ k, V ↑k, ∀ (g : ↥C1), (en q) g = lam n * (ip q) g - (ip f) g
    induction this using Submodule.iSup_induction' with
    | mem k f m =>
      --> k : Fin (n - 1 - 1 + 1);  m : f ∈ V ↑k
      have : lam n-lam k≠0 := (sub_pos.2 (lamm (by omega))).ne'
      refine ⟨(lam n-lam k)⁻¹•f,Submodule.smul_mem _ _ (Submodule.mem_iSup_of_mem ⟨k,by omega⟩ m),fun g => ?_⟩
      --> g : ↥C1  ⊢ (en ((lam n - lam ↑k)⁻¹ • f)) g = lam n * (ip ((lam n - lam ↑k)⁻¹ • f)) g - (ip f) g
      simp [mEi.1 (v1 _ m)]; field_simp; /-> ⊢ lam ↑k * (ip f) g = (ip f) g * (lam n - (lam n - lam ↑k)) -/ ring
    --> ⊢ ∃ q ∈ ⨆ k, V ↑k, ∀ (g : ↥C1), (en q) g = lam n * (ip q) g - (ip 0) g
    | zero => exact ⟨0,zero_mem _,by simp⟩
    | add x y _ _ a b =>
      --> x y : ↥C1;  hx✝ : x ∈ ⨆ i, V ↑i;  hy✝ : y ∈ ⨆ i, V ↑i
      --> a : ∃ q ∈ ⨆ k, V ↑k, ∀ (g : ↥C1), (en q) g = lam n * (ip q) g - (ip x) g
      --> b : ∃ q ∈ ⨆ k, V ↑k, ∀ (g : ↥C1), (en q) g = lam n * (ip q) g - (ip y) g
      --> ⊢ ∃ q ∈ ⨆ k, V ↑k, ∀ (g : ↥C1), (en q) g = lam n * (ip q) g - (ip (x + y)) g
      obtain ⟨q,m,e⟩ := a; obtain ⟨r,n,f⟩ := b
      --> ih : ∀ m < n✝, ∀ (p : Po), IsHomogeneous p m → ev p ∈ ⨆ k, V ↑k;  h : IsHomogeneous p n✝;  l : ¬n✝ ≤ 1
      --> q : ↥C1;  m : q ∈ ⨆ k, V ↑k;  e : ∀ (g : ↥C1), (en q) g = lam n✝ * (ip q) g - (ip x) g;  r : ↥C1
      --> n : r ∈ ⨆ k, V ↑k;  f : ∀ (g : ↥C1), (en r) g = lam n✝ * (ip r) g - (ip y) g
      --> ⊢ ∃ q ∈ ⨆ k, V ↑k, ∀ (g : ↥C1), (en q) g = lam n✝ * (ip q) g - (ip (x + y)) g
      exact ⟨q+r,add_mem m n,fun g => by simp [e,f]; /-> g : ↥C1  ⊢ lam n✝ * (ip q) g - (ip x) g + (lam n✝ * (ip r) g - (ip y) g) = lam n✝ * ((ip q) g + (ip r) g) - ((ip x) g + (ip y) g) -/ ring⟩
  rw [← sub_add_cancel (ev p) q]
  --> ⊢ ev p - q + q ∈ ⨆ k, V ↑k
  exact add_mem (Submodule.mem_iSup_of_mem (Fin.last n) (v2 n l <| mEi.2 fun g => by simp [e,weak h]; ring)) m
end
end
noncomputable section
open MeasureTheory Finset Real Filter Topology
lemma gap0 (u:C1) (h0:ip u 1=0) (h1:∀ k,ip u (xx k)=0) : 6*ip u u≤en u u := by
  let V (n:ℕ) := Ei n ⊓ ⨅ _:n≤1,LinearMap.ker (ip u)
  have mv (n f) : f∈V n ↔ f∈Ei n ∧ (n≤1 → ip u f=0) := by simp [V]
  have H := homE V (fun _ => inf_le_left) (fun n l f m => (mv _ _).2 ⟨m,fun k => (l k).elim⟩) (fun n l p h => (mv _ _).2 ⟨lap0 h l,fun _ => by
    --> n : ℕ;  l : n ≤ 1;  p : Po;  h : MvPolynomial.IsHomogeneous p n;  x✝ : n ≤ 1  ⊢ (ip u) (ev p) = 0
    have z (p:Po) (h:p.IsHomogeneous 0) : ∃ c:ℝ,ev p=c•1 := by
      rw [← MvPolynomial.totalDegree_zero_iff_isHomogeneous,MvPolynomial.totalDegree_eq_zero_iff_eq_C] at h
      --> h : p = MvPolynomial.C (MvPolynomial.coeff 0 p)
      rw [h,ev,MvPolynomial.aeval_C]; /-> ⊢ ∃ c, (algebraMap ℝ ↥C1) (MvPolynomial.coeff 0 p) = c • 1 -/ exact ⟨_,Algebra.algebraMap_eq_smul_one _⟩
    obtain rfl|rfl : n=0∨n=1 := by omega
    · obtain ⟨c,e⟩ := z p h; /-> c : ℝ;  e : ev p = c • 1 -/ simp [e,h0]
    · have := h.sum_X_mul_pderiv
      --> this : ∑ i, MvPolynomial.X i * (MvPolynomial.pderiv i) p = 1 • p
      rw [one_smul] at this; rw [← this,map_sum,map_sum]
      --> this : ∑ i, MvPolynomial.X i * (MvPolynomial.pderiv i) p = p
      --> ⊢ ∑ x, (ip u) (ev (MvPolynomial.X x * (MvPolynomial.pderiv x) p)) = 0
      refine sum_eq_zero fun k _ => ?_
      --> k : Fin 3;  x✝ : k ∈ univ  ⊢ (ip u) (ev (MvPolynomial.X k * (MvPolynomial.pderiv k) p)) = 0
      obtain ⟨c,e⟩ := z _ (h.pderiv (i:=k)); /-> c : ℝ;  e : ev ((MvPolynomial.pderiv k) p) = c • 1 -/ simp [e,h1]⟩)
  --> H : ∀ (n : ℕ) (p : Po), MvPolynomial.IsHomogeneous p n → ev p ∈ ⨆ k, V ↑k
  have K (p:Po) : 12*ip u (ev p)-6*ip (ev p) (ev p)≤en u u := by
    have : ev p∈⨆ n,V n := by
      rw [← p.sum_homogeneousComponent,map_sum]
      --> ⊢ ∑ x ∈ range (MvPolynomial.totalDegree p + 1), ev ((MvPolynomial.homogeneousComponent x) p) ∈ ⨆ n, V n
      exact sum_mem fun n _ => (iSup_le fun k:Fin (n+1) => le_iSup V k) (H n _ (MvPolynomial.homogeneousComponent_isHomogeneous n p))
    obtain ⟨f,m,e⟩ := (Submodule.mem_iSup_iff_exists_finsupp _ _).1 this
    --> f : ℕ →₀ ↥C1;  m : ∀ (i : ℕ), f i ∈ V i;  e : (f.sum fun _i xi => xi) = ev p
    simp only [mv] at m
    --> m : ∀ (i : ℕ), f i ∈ Ei i ∧ (i ≤ 1 → (ip u) (f i) = 0)
    rw [← e,Finsupp.sum]
    --> ⊢ 12 * (ip u) (∑ a ∈ f.support, f a) - 6 * (ip (∑ a ∈ f.support, f a)) (∑ a ∈ f.support, f a) ≤ (en u) u
    have T (s:Finset ℕ) : ∃ q,(∀ n∉s,ip (f n) q=0) ∧ 12*ip u (∑ n∈s,f n)-6*ip (∑ n∈s,f n) (∑ n∈s,f n)≤2*en q u-en q q := by
      induction s using Finset.induction_on with
      --> ⊢ ∃ q, (∀ n ∉ ∅, (ip (f n)) q = 0) ∧ 12 * (ip u) (∑ n ∈ ∅, f n) - 6 * (ip (∑ n ∈ ∅, f n)) (∑ n ∈ ∅, f n) ≤ 2 * (en q) u - (en q) q
      | empty => exact ⟨0,by simp⟩
      | insert n s ns ih =>
        --> n : ℕ;  ns : n ∉ s
        --> ih : ∃ q, (∀ n ∉ s, (ip (f n)) q = 0) ∧ 12 * (ip u) (∑ n ∈ s, f n) - 6 * (ip (∑ n ∈ s, f n)) (∑ n ∈ s, f n) ≤ 2 * (en q) u - (en q) q
        --> ⊢ ∃ q, (∀ n_1 ∉ insert n s, (ip (f n_1)) q = 0) ∧ 12 * (ip u) (∑ n ∈ insert n s, f n) - 6 * (ip (∑ n ∈ insert n s, f n)) (∑ n ∈ insert n s, f n) ≤ 2 * (en q) u - (en q) q
        obtain ⟨q,o,b⟩ := ih
        --> q : ↥C1;  o : ∀ n ∉ s, (ip (f n)) q = 0
        --> b : 12 * (ip u) (∑ n ∈ s, f n) - 6 * (ip (∑ n ∈ s, f n)) (∑ n ∈ s, f n) ≤ 2 * (en q) u - (en q) q
        have z : ip (f n) (∑ k∈s,f k)=0 := by rw [map_sum]; /-> ⊢ ∑ x ∈ s, (ip (f n)) (f x) = 0 -/ exact sum_eq_zero fun k _ => Eio (m n).1 (m k).1 (by grind)
        have P : 0 ≤ ip (f n) (f n) := SIp _
        simp only [sum_insert ns,map_add,LinearMap.add_apply,ips (∑ k∈s,f k) (f n),z]
        --> ⊢ ∃ q, … ∧ 12 * ((ip u) (f n) + (ip u) (∑ n ∈ s, f n)) - 6 * ((ip (f n)) (f n) + 0 + (0 + (ip (∑ n ∈ s, f n)) (∑ n ∈ s, f n))) ≤ 2 * (en q) u - (en q) q
        by_cases l:n≤1
        --> l : n ≤ 1
        · exact ⟨q,fun k _ => o k (by grind),by linarith [(m n).2 l]⟩
        --> l : ¬n ≤ 1
        have L : 6≤lam n := le_trans (by norm_num [lam]) (lamm.monotone (show 2≤n by omega))
        obtain ⟨c,c1,c2⟩ : ∃ c:ℝ,c≤1 ∧ c*lam n=6 := ⟨6/lam n,div_le_one_of_le₀ L (by linarith),by field_simp⟩
        refine ⟨q+c•f n,fun k _ => by simp [o k (by grind),Eio (m k).1 (m n).1 (by grind)],?_⟩
        --> ⊢ … ≤ 2 * (en (q + c • f n)) u - (en (q + c • f n)) (q + c • f n)
        simp only [map_add,map_smul,LinearMap.add_apply,LinearMap.smul_apply,smul_eq_mul,ens q (f n),mEi.1 (m n).1,o n ns,ips (f n) u,← mul_assoc c (lam n),c2]
        --> ⊢ … ≤ 2 * ((en q) u + 6 * (ip u) (f n)) - ((en q) q + 6 * 0 + c * (lam n * 0 + 6 * (ip (f n)) (f n)))
        nlinarith
    obtain ⟨q,_,b⟩ := T f.support
    --> q : ↥C1;  left✝ : ∀ n ∉ f.support, (ip (f n)) q = 0
    --> b : 12 * (ip u) (∑ n ∈ f.support, f n) - 6 * (ip (∑ n ∈ f.support, f n)) (∑ n ∈ f.support, f n) ≤ 2 * (en q) u - (en q) q
    have : 0≤en (u-q) (u-q) := by rw [ena]; /-> ⊢ 0 ≤ ∑ a, SI ((Ls a) (u - q) * (Ls a) (u - q)) -/ exact sum_nonneg fun _ _ => SIp _
    simp only [map_sub,LinearMap.sub_apply,ens u q] at this; /-> this : 0 ≤ (en u) u - (en q) u - ((en q) u - (en q) q) -/ linarith
  have D := ContinuousMap.continuousMap_mem_subalgebra_closure_of_separatesPoints (rs.comp ev).range (fun x y n => by
    --> x y : ↑Sp;  n : x ≠ y  ⊢ ∃ f ∈ (fun f => ⇑f) '' ↑(rs.comp ev).range, f x ≠ f y
    obtain ⟨k,h⟩ : ∃ k,x.1 k≠y.1 k := by contrapose! n; ext k; /-> n : ∀ (k : Fin 3), (↑x).ofLp k = (↑y).ofLp k;  k : Fin 3  ⊢ (↑x).ofLp k = (↑y).ofLp k -/ exact n k
    exact ⟨_,⟨_,⟨MvPolynomial.X k,rfl⟩,rfl⟩,by simpa using h⟩) (rs u)
  --> D : rs u ∈ (rs.comp ev).range.topologicalClosure
  have c := SIc
  --> c : Continuous ⇑SI
  have : 12*ip u u-6*ip u u≤en u u := closure_minimal (t:={f | 12*SI (rs u*f)-6*SI (f*f)≤en u u}) (by rintro _ ⟨p,rfl⟩; exact K p) (isClosed_le (by fun_prop) continuous_const) D
  linarith
def y0 : Fin 4→C1 := Fin.cons 1 xx
lemma y0E (m:Fin 4) : y0 m∈Ei (min m.1 1) := by
  cases m using Fin.cases with
  --> ⊢ y0 0 ∈ Ei (min (↑0) 1)
  | zero => simpa [y0] using lap0 (MvPolynomial.isHomogeneous_one _ _) (by omega)
  --> k : Fin 3  ⊢ y0 k.succ ∈ Ei (min (↑k.succ) 1)
  | succ k => simpa [y0] using lap0 (MvPolynomial.isHomogeneous_X _ k) le_rfl
lemma xo (a) : ip (xx a) (xx (a+1))=0 ∧ ip (xx a) (xx a)=ip (xx (a+1)) (xx (a+1)) := by
  have p : Ls a (xx a)= -rs (xx (a+1)) := by rw [← evX,Lev]; /-> ⊢ rs (ev (LP a (MvPolynomial.X a))) = -rs (xx (a + 1)) -/ fin_cases a <;> simp [LP]
  have q : Ls a (xx (a+1))=rs (xx a) := by rw [← evX,Lev]; /-> ⊢ rs (ev (LP a (MvPolynomial.X (a + 1)))) = rs (xx a) -/ fin_cases a <;> simp [LP]
  have h := ibp a (xx a) (xx a); have k := ibp a (xx a) (xx (a+1))
  --> h : SI (rs (xx a) * (Ls a) (xx a)) = -SI ((Ls a) (xx a) * rs (xx a))
  --> k : SI (rs (xx a) * (Ls a) (xx (a + 1))) = -SI ((Ls a) (xx a) * rs (xx (a + 1)))
  simp only [p,q,mul_neg,neg_mul,map_neg,neg_neg,mul_comm (rs (xx (a+1))) (rs (xx a)),← ipa] at h k
  --> h : -(ip (xx a)) (xx (a + 1)) = (ip (xx a)) (xx (a + 1))
  --> k : (ip (xx a)) (xx a) = (ip (xx (a + 1))) (xx (a + 1))
  exact ⟨by linarith,k⟩
lemma y0p (m) : 0 < ip (y0 m) (y0 m) := by
  have a : 0 < ip 1 1 := by 
    have : NeZero sg := ⟨Measure.toSphere_ne_zero _⟩
    simpa [ipa,SIa] using measureReal_univ_pos (μ:=sg)
  have b : ip 1 1=ip (xx 0) (xx 0)+ip (xx 1) (xx 1)+ip (xx 2) (xx 2) := by
    rw [ipa,ipa,ipa,ipa,← map_add,← map_add]; congr 1; ext w; /-> w : ↑Sp  ⊢ (rs 1 * rs 1) w = (rs (xx 0) * rs (xx 0) + rs (xx 1) * rs (xx 1) + rs (xx 2) * rs (xx 2)) w -/ simpa [sq] using (sp1 w).symm
  have c : _=ip (xx 1) (xx 1) := (xo 0).2
  --> c : (ip (xx 0)) (xx 0) = (ip (xx 1)) (xx 1)
  have d : _=ip (xx 2) (xx 2) := (xo 1).2
  --> d : (ip (xx 1)) (xx 1) = (ip (xx 2)) (xx 2)
  refine Fin.cases a (fun k => ?_) m
  --> k : Fin 3  ⊢ 0 < (ip (y0 k.succ)) (y0 k.succ)
  simp only [y0,Fin.cons_succ]; obtain rfl|rfl|rfl : k=0∨k=1∨k=2 := by omega
  --> ⊢ 0 < (ip (xx 0)) (xx 0)
  all_goals linarith
lemma y0o {m n} (h:m≠n) : ip (y0 m) (y0 n)=0 := by
  by_cases e:min m.1 1=min n.1 1
  --> e : min (↑m) 1 = min (↑n) 1
  · obtain ⟨a,⟨rfl,rfl⟩|⟨rfl,rfl⟩⟩ : ∃ a:Fin 3,(m=a.succ∧n=(a+1).succ)∨(n=a.succ∧m=(a+1).succ) := by revert m n; /-> ⊢ ∀ {m n : Fin 4}, m ≠ n → min (↑m) 1 = min (↑n) 1 → … -/ decide
    --> ⊢ (ip (y0 a.succ)) (y0 (a + 1).succ) = 0
    · exact (xo a).1
    --> ⊢ (ip (y0 (a + 1).succ)) (y0 a.succ) = 0
    · rw [ips]; /-> ⊢ (ip (y0 a.succ)) (y0 (a + 1).succ) = 0 -/ exact (xo a).1
  --> e : ¬min (↑m) 1 = min (↑n) 1
  · exact Eio (y0E m) (y0E n) e
def Y (m:Fin 4) : C1 := (√(ip (y0 m) (y0 m)))⁻¹•y0 m
lemma Yo (m n) : ip (Y m) (Y n)=if m=n then 1 else 0 := by
  split_ifs with h
  --> h : m = n  ⊢ (ip (Y m)) (Y n) = 1
  · subst h; have := y0p m; simp [Y]; field_simp; /-> this : 0 < (ip (y0 m)) (y0 m)  ⊢ (ip (y0 m)) (y0 m) = √((ip (y0 m)) (y0 m)) ^ 2 -/ rw [sq_sqrt this.le]
  --> h : ¬m = n  ⊢ (ip (Y m)) (Y n) = 0
  · simp [Y,y0o h]
def co (m) (f:C(Sp,ℝ)) := SI (rs (Y m)*f)
def rem (f:C(Sp,ℝ)) := f-∑ m,co m f•rs (Y m)
lemma remn (f) : SI (rem f*rem f)=SI (f*f)-∑ m,co m f^2 := by
  simp only [rem,Fin.sum_univ_four,mul_sub,sub_mul,mul_add,add_mul,smul_mul_assoc,mul_smul_comm,map_add,map_sub,map_smul,← ipa,Yo,mul_comm f (rs _)]
  simp [co]; /-> ⊢ SI (rs (Y 0) * f) * SI (rs (Y 0) * f) + SI (rs (Y 1) * f) * SI (rs (Y 1) * f) + SI (rs (Y 2) * f) * SI (rs (Y 2) * f) + SI (rs (Y 3) * f) * SI (rs (Y 3) * f) = SI (rs (Y 0) * f) ^ 2 + SI (rs (Y 1) * f) ^ 2 + SI (rs (Y 2) * f) ^ 2 + SI (rs (Y 3) * f) ^ 2 -/ ring
lemma gap (u:C1) : 6*SI (rem (rs u)*rem (rs u))+∑ m:Fin 4,lam (min m.1 1)*co m (rs u)^2≤en u u := by
  let v := u-∑ m,ip (Y m) u•Y m
  have o (m) : ip v (y0 m)=0 := by
    have : ip v (Y m)=0 := by simp [v,Yo,ips u]
    rw [Y,map_smul] at this
    --> this : (√((ip (y0 m)) (y0 m)))⁻¹ • (ip v) (y0 m) = 0
    exact (smul_eq_zero.1 this).resolve_left (by have := y0p m; /-> this : 0 < (ip (y0 m)) (y0 m)  ⊢ ¬(√((ip (y0 m)) (y0 m)))⁻¹ = 0 -/ positivity)
  have := gap0 v (o 0) fun k => o k.succ
  --> this : 6 * (ip v) v ≤ (en v) v
  have e : rs v=rem (rs u) := by simp [v,rem,co,ipa]
  have E (m) := mEi.1 (show Y m∈_ from Submodule.smul_mem _ _ (y0E m))
  --> E : ∀ (m : Fin 4) (g : ↥C1), (en (Y m)) g = lam (min (↑m) 1) * (ip (Y m)) g
  rw [ipa,e] at this
  --> this : 6 * SI (rem (rs u) * rem (rs u)) ≤ (en v) v
  simp [v,Fin.sum_univ_four,ens u (Y _),E,Yo,co,← ipa] at this ⊢
  --> this : 6 * SI (rem (rs u) * rem (rs u)) ≤ (en u) u - ((ip (Y 0)) u * (lam 0 * (ip (Y 0)) u) + (ip (Y 1)) u * (lam 1 * (ip (Y 1)) u) + (ip (Y 2)) u * (lam 1 * (ip (Y 2)) u) + (ip (Y 3)) u * (lam 1 * (ip (Y 3)) u))
  --> ⊢ 6 * SI (rem (rs u) * rem (rs u)) + (lam 0 * (ip (Y 0)) u ^ 2 + lam 1 * (ip (Y 1)) u ^ 2 + lam 1 * (ip (Y 2)) u ^ 2 + lam 1 * (ip (Y 3)) u ^ 2) ≤ (en u) u
  linarith
def Qf (w z:ℝ) (l:ℕ) (r u v:ℝ) := w*((r^2*v^2+lam l*u^2)/2)-z*(r*u^2)
def gs (u:Space→ℝ) (x:Space) := ∑ k,fderiv ℝ u x (ee k)^2/2
lemma gsplit (D:Space→L[ℝ]ℝ) (w:Sp) : ∑ k,D (ee k)^2/2=(D w^2+∑ a,D (rv a w)^2)/2 := by
  have e : w.1=∑ k,w.1 k•ee k := by ext k; /-> k : Fin 3  ⊢ (↑w).ofLp k = (∑ k, (↑w).ofLp k • ee k).ofLp k -/ fin_cases k <;> simp [ee,Fin.sum_univ_three]
  rw [congrArg D e]; simp [Fin.sum_univ_three,rv]; /-> ⊢ D (ee 0) ^ 2 / 2 + D (ee 1) ^ 2 / 2 + D (ee 2) ^ 2 / 2 = (((↑w).ofLp 0 * D (ee 0) + (↑w).ofLp 1 * D (ee 1) + (↑w).ofLp 2 * D (ee 2)) ^ 2 + (((↑w).ofLp 0 * D (ee 1) - (↑w).ofLp 1 * D (ee 0)) ^ 2 + ((↑w).ofLp 1 * D (ee 2) - (↑w).ofLp 2 * D (ee 1)) ^ 2 + ((↑w).ofLp 2 * D (ee 0) - (↑w).ofLp 0 * D (ee 2)) ^ 2)) / 2 -/ linear_combination (-(D (ee 0)^2+D (ee 1)^2+D (ee 2)^2)/2)*sp1 w
lemma shell {u:Space→ℝ} (h:ContDiff ℝ 1 u) {w:ℝ} (p:0≤w) (z r:ℝ) (f g:C(Sp,ℝ)) (hf:∀ o,f o=u (r•o.1)) (hg:∀ o,g o=fderiv ℝ u (r•o.1) o.1) :
    ∑ m:Fin 4,Qf w z (min m.1 1) r (co m f) (co m g)+∫ o,Qf w z 2 r (rem f o) (rem g o) ∂sg ≤ r^2*∫ o,w*gs u (r•o.1)-z*(1/r*u (r•o.1)^2) ∂sg := by
  let U : C1 := ⟨fun x => u (r•x),show ContDiff ℝ 1 _ by fun_prop⟩
  have e : rs U=f := by ext o; /-> o : ↑Sp  ⊢ (rs U) o = f o -/ exact (hf o).symm
  have L (a o) : Ls a U o=r*fderiv ℝ u (r•o.1) (rv a o) := by
    change fderiv ℝ (fun x => u (r•x)) _ _=_; rw [fderiv_comp_smul]; /-> ⊢ (r • fderiv ℝ u (r • ↑o)) (rv a ↑o) = r * (fderiv ℝ u (r • ↑o)) (rv a ↑o) -/ rfl
  have a : ∫ o,Qf w z 2 r (rem f o) (rem g o) ∂sg=SI ((w*r^2/2)•(rem g*rem g)+(3*w-z*r)•(rem f*rem f)) := by
    rw [SIa]; congr 1; ext o; simp [Qf,lam]; /-> o : ↑Sp  ⊢ w * ((r ^ 2 * (rem g) o ^ 2 + 2 * (2 + 1) * (rem f) o ^ 2) / 2) - z * (r * (rem f) o ^ 2) = w * r ^ 2 / 2 * ((rem g) o * (rem g) o) + (3 * w - z * r) * ((rem f) o * (rem f) o) -/ ring
  have b : r^2*∫ o,w*gs u (r•o.1)-z*(1/r*u (r•o.1)^2) ∂sg=SI ((w*r^2/2)•(g*g)+(w/2)•(∑ a,Ls a U*Ls a U)-(z*r)•(f*f)) := by
    rw [SIa,← integral_const_mul]; congr 1; ext o; rw [gs,gsplit _ o]; simp [L,hf,hg,Fin.sum_univ_three]
    --> o : ↑Sp  ⊢ (long)
    by_cases q:r=0
    --> q : r = 0  ⊢ (long)
    · simp [q]
    --> q : ¬r = 0  ⊢ (long)
    · field_simp
  have G := mul_le_mul_of_nonneg_left (gap U) p
  --> G : w * (6 * SI (rem (rs U) * rem (rs U)) + ∑ m, lam (min (↑m) 1) * co m (rs U) ^ 2) ≤ w * (en U) U
  rw [a,b]; simp only [map_add,map_sub,map_smul,smul_eq_mul,e,ena,remn,Fin.sum_univ_four,Fin.sum_univ_three,Qf] at G ⊢
  --> G : w * (6 * (SI (f * f) - (co 0 f ^ 2 + co 1 f ^ 2 + co 2 f ^ 2 + co 3 f ^ 2)) + (lam (min (↑0) 1) * co 0 f ^ 2 + lam (min (↑1) 1) * co 1 f ^ 2 + lam (min (↑2) 1) * co 2 f ^ 2 + lam (min (↑3) 1) * co 3 f ^ 2)) ≤ w * (SI ((Ls 0) U * (Ls 0) U) + SI ((Ls 1) U * (Ls 1) U) + SI ((Ls 2) U * (Ls 2) U))
  --> ⊢ (long)
  linarith
def FF (f:ℝ→ℝ) (m:Fin 4) (x:Space) := f ‖x‖*(Y m).1 (‖x‖⁻¹•x)
lemma FFe (f m) {r:ℝ} (h:0<r) (o:Sp) : FF f m (r•o.1)=f r*rs (Y m) o := by
  rw [FF,nsm h,inv_smul_smul₀ h.ne']; /-> ⊢ f r * ↑(Y m) ↑o = f r * (rs (Y m)) o -/ rfl
lemma FFn {f:ℝ→ℝ} {R} (h:BM f) (z:∀ r,R<r → f r=0) (m) : Nice (FF f m) := by
  have c := (c1 (Y m)).continuous
  --> c : Continuous ↑(Y m)
  obtain ⟨C,p⟩ := (isCompact_closedBall (0:Space) 1).exists_bound_of_continuousOn c.continuousOn
  --> C : ℝ;  p : ∀ x ∈ Metric.closedBall 0 1, ‖↑(Y m) x‖ ≤ C
  have b : BM (FF f m) := (h.comp measurable_norm).mul ⟨c.measurable.comp (by fun_prop),C,fun x => p _ (by simp [norm_smul,inv_mul_le_one])⟩
  obtain ⟨D,q⟩ := b.b
  --> D : ℝ;  q : ∀ (x : Space), ‖FF f m x‖ ≤ D
  exact ⟨b,(Measure.integrableOn_of_bounded (s:=Metric.closedBall 0 R) measure_closedBall_lt_top.ne b.m.aestronglyMeasurable (.of_forall q)).integrable_of_forall_notMem_eq_zero fun x n => by simp [FF,z ‖x‖ (by simpa using n)]⟩
lemma pol {f:Space→ℝ} (h:Integrable f) (R:ℝ) (g:ℝ→ℝ) (e:∀ r:ℝ,0<r → r^2*∫ w,f (r•w.1) ∂sg=g r) (z:∀ r,R<r → g r=0) : ∫ x,f x=∫ r in Set.Ioc 0 R,g r := by
  rw [polar h,setIntegral_congr_fun measurableSet_Ioi e]
  --> ⊢ ∫ (x : ℝ) in Set.Ioi 0, g x ∂volume = ∫ (r : ℝ) in Set.Ioc 0 R, g r
  exact setIntegral_eq_of_subset_of_forall_diff_eq_zero measurableSet_Ioi Set.Ioc_subset_Ioi_self fun r m => z r (by grind)
lemma FF2 {f:ℝ→ℝ} {R} (h:BM f) (z:∀ r,R<r → f r=0) (m) : ∫ x,FF f m x*FF f m x=∫ r in Set.Ioc 0 R,f r^2*r^2 := by
  refine pol ((FFn h z m).mul (FFn h z m)).2 _ _ (fun r p => ?_) fun r p => by simp [z r p]
  --> r : ℝ;  p : 0 < r  ⊢ r ^ 2 * ∫ (w : ↑Sp), FF f m (r • ↑w) * FF f m (r • ↑w) ∂sg = f r ^ 2 * r ^ 2
  have : ∫ o,rs (Y m) o*rs (Y m) o ∂sg=1 := (Yo m m).trans (if_pos rfl)
  simp only [FFe _ _ p,mul_mul_mul_comm (f r) _ (f r),integral_const_mul,this]; /-> ⊢ r ^ 2 * (f r * f r * 1) = f r ^ 2 * r ^ 2 -/ ring
lemma scont {F:ℝ→Sp→ℝ} (h:Continuous F.uncurry) : Continuous fun r => ∫ o,F r o ∂sg := by
  simpa using continuous_parametric_integral_of_continuous (μ:=sg) h isCompact_univ
lemma atomI {w z:ℝ→ℝ} {f:ℕ→ℕ→ℝ→ℝ} {R:ℝ} (bw:BM w) (bz:BM z) (bf:∀ l k,BM (f l k)) (wp:∀ r,0≤w r)
    (w0:∀ r,R<r → w r=0) (z0:∀ r,R<r → z r=0) (f0:∀ l k r,R<r → f l k r=0) (f2:∀ k<3,∀ r,f 2 k r=0)
    (H:∀ l<3,∀ u v:ℝ→ℝ,(∀ r,HasDerivAt u (v r) r) → Continuous v → 0≤(∫ r in Set.Ioc 0 R,Qf (w r) (z r) l r (u r) (v r))+∑ k∈range 3,(∫ r in Set.Ioc 0 R,f l k r*(r^2*u r))^2)
    {u:Space→ℝ} (h:ContDiff ℝ 1 u) (iu:Integrable u) (I:Integrable fun x => w ‖x‖*gs u x-z ‖x‖*(1/‖x‖*u x^2)) :
    0≤(∫ x,w ‖x‖*gs u x-z ‖x‖*(1/‖x‖*u x^2))+∑ m:Fin 4,∑ k∈range 3,(∫ x,FF (f (min m.1 1) k) m x*u x)^2 := by
  have c := h.continuous; have d := h.continuous_fderiv one_ne_zero
  --> c : Continuous u;  d : Continuous (fderiv ℝ u)
  let F : C(ℝ,C(Sp,ℝ)) := ContinuousMap.curry ⟨fun p => u (p.1•p.2.1),by fun_prop⟩
  let G : C(ℝ,C(Sp,ℝ)) := ContinuousMap.curry ⟨fun p => fderiv ℝ u (p.1•p.2.1) p.2.1,by fun_prop⟩
  have D (r o) : HasDerivAt (fun r => F r o) (G r o) r := (h.differentiable one_ne_zero _).hasFDerivAt.comp_hasDerivAt r (by simpa using (hasDerivAt_id' r).smul_const o.1 : HasDerivAt (fun r:ℝ => r•o.1) o.1 r)
  have cc (m) : Continuous (co m) := SIc.comp (by fun_prop)
  have cr : Continuous rem := by unfold rem; /-> ⊢ Continuous fun f => f - ∑ m, co m f • rs (Y m) -/ fun_prop
  have Dc (m r) : HasDerivAt (fun r => co m (F r)) (co m (G r)) r := sder (F:=fun r o => rs (Y m) o*F r o) (G:=fun r o => rs (Y m) o*G r o) (by fun_prop) (by unfold Function.uncurry; fun_prop) (fun r o => (D r o).const_mul _) r
  have Dr (o r) : HasDerivAt (fun r => rem (F r) o) (rem (G r) o) r := by
    simp only [rem,ContinuousMap.sub_apply,ContinuousMap.sum_apply,ContinuousMap.smul_apply,smul_eq_mul]
    --> ⊢ HasDerivAt (fun r => (F r) o - ∑ x, co x (F r) * (rs (Y x)) o) ((G r) o - ∑ x, co x (G r) * (rs (Y x)) o) r
    exact (D r o).sub (HasDerivAt.fun_sum fun m _ => (Dc m r).mul_const _)
  have IW {a b:ℝ→ℝ} (p:Continuous a) (q:Continuous b) : Integrable (fun r => w r*a r-z r*b r) (volume.restrict (Set.Ioc 0 R)) := (bw.int p.integrableOn_Ioc).sub (bz.int q.integrableOn_Ioc)
  have I1 (m:Fin 4) : Integrable (fun r => Qf (w r) (z r) (min m.1 1) r (co m (F r)) (co m (G r))) (volume.restrict (Set.Ioc 0 R)) := IW (by fun_prop) (by fun_prop)
  have IP {a:ℝ×Sp→ℝ} (p:Continuous a) : Integrable a ((volume.restrict (Set.Ioc 0 R)).prod sg) := by
    rw [Measure.restrict_prod_eq_prod_univ]
    --> ⊢ Integrable a ((volume.prod sg).restrict (Set.Ioc 0 R ×ˢ Set.univ))
    exact (p.continuousOn.integrableOn_compact (isCompact_Icc.prod isCompact_univ)).mono_set (Set.prod_mono Set.Ioc_subset_Icc_self le_rfl)
  have I2 : Integrable (Function.uncurry fun r o => Qf (w r) (z r) 2 r (rem (F r) o) (rem (G r) o)) ((volume.restrict (Set.Ioc 0 R)).prod sg) :=
    ((bw.comp measurable_fst).int (IP (by fun_prop))).sub ((bz.comp measurable_fst).int (IP (by fun_prop)))
  have P : 0≤∫ r in Set.Ioc 0 R,∫ o,Qf (w r) (z r) 2 r (rem (F r) o) (rem (G r) o) ∂sg := by
    rw [integral_integral_swap I2]; refine integral_nonneg fun o => ?_
    --> o : ↑Sp  ⊢ 0 o ≤ ∫ (x : ℝ) in Set.Ioc 0 R, Qf (w x) (z x) 2 x ((rem (F x)) o) ((rem (G x)) o)
    simpa [sum_range_succ,f2] using H 2 (by omega) _ _ (Dr o) (by fun_prop)
  have E (l k m) : ∫ x,FF (f l k) m x*u x=∫ r in Set.Ioc 0 R,f l k r*(r^2*co m (F r)) := by
    refine pol ((FFn (bf l k) (f0 l k) m).1.int iu) _ _ (fun r p => ?_) fun r p => by simp [f0 l k r p]
    --> r : ℝ;  p : 0 < r
    --> ⊢ r ^ 2 * ∫ (w : ↑Sp), FF (f l k) m (r • ↑w) * u (r • ↑w) ∂sg = f l k r * (r ^ 2 * co m (F r))
    simp only [FFe _ _ p,mul_assoc,integral_const_mul]; /-> ⊢ r ^ 2 * (f l k r * ∫ (a : ↑Sp), (rs (Y m)) a * u (r • ↑a) ∂sg) = f l k r * (r ^ 2 * co m (F r)) -/ exact mul_left_comm _ _ _
  have cg : Continuous (gs u) := by unfold gs; /-> ⊢ Continuous fun x => ∑ k, (fderiv ℝ u x) (ee k) ^ 2 / 2 -/ fun_prop
  let T (r:ℝ) := w r*(∫ o,r^2*gs u (r•o.1) ∂sg)-z r*∫ o,r*u (r•o.1)^2 ∂sg
  have Te (r:ℝ) (p:0<r) : r^2*∫ o,w r*gs u (r•o.1)-z r*(1/r*u (r•o.1)^2) ∂sg=T r := by
    simp only [T,← integral_const_mul]; rw [← integral_sub (sint (by fun_prop)) (sint (by fun_prop))]; congr 1; ext o; /-> o : ↑Sp  ⊢ r ^ 2 * (w r * gs u (r • ↑o) - z r * (1 / r * u (r • ↑o) ^ 2)) = w r * (r ^ 2 * gs u (r • ↑o)) - z r * (r * u (r • ↑o) ^ 2) -/ field_simp
  rw [pol I R T (fun r p => by simp only [nsm p,Te r p]) (fun r p => by simp [T,w0 r p,z0 r p])]
  --> ⊢ 0 ≤ (∫ (r : ℝ) in Set.Ioc 0 R, T r) + ∑ m, ∑ k ∈ range 3, (∫ (x : Space), FF (f (min (↑m) 1) k) m x * u x) ^ 2
  have I3 := integrable_finset_sum univ fun m _ => I1 m
  --> I3 : Integrable (fun a => ∑ i, Qf (w a) (z a) (min (↑i) 1) a (co i (F a)) (co i (G a))) (volume.restrict (Set.Ioc 0 R))
  have M := setIntegral_mono_on (g:=T) (I3.add I2.integral_prod_left) (IW (scont (by unfold Function.uncurry; fun_prop)) (scont (by unfold Function.uncurry; fun_prop))) measurableSet_Ioc fun r p => (shell h (wp r) (z r) r (F r) (G r) (fun _ => rfl) (fun _ => rfl)).trans_eq (Te r p.1)
  --> M : ∫ (x : ℝ) in Set.Ioc 0 R, ((fun a => ∑ i, Qf (w a) (z a) (min (↑i) 1) a (co i (F a)) (co i (G a))) + fun x => ∫ (y : ↑Sp), Function.uncurry (fun r o => Qf (w r) (z r) 2 r ((rem (F r)) o) ((rem (G r)) o)) (x, y) ∂sg) x ≤ ∫ (x : ℝ) in Set.Ioc 0 R, T x
  rw [integral_add' I3 I2.integral_prod_left,integral_finset_sum _ fun m _ => I1 m] at M
  --> M : (∑ i, ∫ (a : ℝ) in Set.Ioc 0 R, …) + ∫ (a : ℝ) in Set.Ioc 0 R, ∫ (y : ↑Sp), Function.uncurry … (a, y) ∂sg ≤ ∫ (x : ℝ) in Set.Ioc 0 R, T x
  have N := sum_nonneg (s:=univ) fun (m:Fin 4) _ => H (min m.1 1) (by omega) _ _ (Dc m) (by fun_prop)
  --> N : 0 ≤ ∑ i, ((∫ (r : ℝ) in Set.Ioc 0 R, Qf (w r) (z r) (min (↑i) 1) r (co i (F r)) (co i (G r))) + ∑ k ∈ range 3, (∫ (r : ℝ) in Set.Ioc 0 R, f (min (↑i) 1) k r * (r ^ 2 * co i (F r))) ^ 2)
  rw [sum_add_distrib] at N; simp only [E,Function.uncurry] at M ⊢; linarith
end
noncomputable section
open MeasureTheory Numerics Finset Real Filter Topology Function
lemma insU {n} (i:Fin (n+1)) (z w y) : update (ins i z y) i w=ins i w y := by simp [ins]
lemma sqs {n} {p:Cf n→ℝ} (s:HasCompactSupport p) : HasCompactSupport fun x => p x^2 := s.comp_left (g:=fun t:ℝ => t^2) (by simp)
lemma upds {n} {p:Cf n→ℝ} (s:HasCompactSupport p) (x i) : HasCompactSupport fun z => p (update x i z) := s.comp_isClosedEmbedding (isClosedEmbedding_update x i)
lemma pauli {n up} {p:Cf (n+1)→ℝ} (c:Continuous p) (s:HasCompactSupport p) (A:Pauli up p) (N:∫ x,p x^2=1) {F} (h:Nice F) :
    (∀ i,Integrable fun y => (∫ z,F z*p (ins i z y))^2) ∧ ∑ i,∫ y,(∫ z,F z*p (ins i z y))^2≤2*∫ z,F z*F z := by
  let a (i x) := ∫ z,F z*p (update x i z)
  let P (i) (x:Cf (n+1)) := F (x i)*a i x
  let b (i) := ∫ y,(∫ z,F z*p (ins i z y))^2
  let C := ∫ z,F z*F z
  have mF := h.1.m
  --> mF : Measurable F
  obtain ⟨M,hM⟩ := c.bounded_above_of_compact_support s
  --> M : ℝ;  hM : ∀ (x : Cf (n + 1)), ‖p x‖ ≤ M
  have bp : BM p := ⟨c.measurable,M,hM⟩
  have Ip : Integrable p := c.integrable_of_hasCompactSupport s
  have ba (i) : BM (a i) := ⟨(show Measurable fun q:Cf (n+1)×Space => F q.2*p (update q.1 i q.2) by fun_prop).stronglyMeasurable.integral_prod_right'.measurable,_,fun x => norm_integral_le_of_norm_le (h.2.norm.mul_const M) (.of_forall fun z => norm_mul_le_of_le le_rfl (hM _))⟩
  have bF (i) : BM fun x:Cf (n+1) => F (x i) := h.1.comp (measurable_pi_apply i)
  have bP (i) : BM (P i) := (bF i).mul (ba i)
  have Pe (i z y) : P i (ins i z y)=F z*∫ z,F z*p (ins i z y) := by simp only [P,a,insU,ins1]
  have IP (i) : Integrable (P i) := by
    rw [← insI i]; simp only [Pe]
    --> ⊢ Integrable (fun p_1 => F p_1.1 * ∫ (z : Space), F z * p (ins i z p_1.2)) (volume.prod volume)
    have := (slic i ((bF i).int Ip)).i; simp only [ins1] at this
    --> this : Integrable (fun y => ∫ (z : Space), F z * p (ins i z y)) volume
    exact h.2.mul_prod this
  have e1 (i) : HI (fun y => (∫ z,F z*p (ins i z y))^2) (∫ x,P i x*p x) := (slic i ((bP i).int Ip)).cg (fun y => by simp only [Pe,mul_right_comm (F _) _ (p _),integral_mul_const,sq]) rfl
  have e2 (i) : ∫ x,P i x*P i x=C*b i := by
    rw [← (slic i ((bP i).int (IP i))).e]; /-> ⊢ ∫ (x : Cf n) (z : Space), P i (ins i z x) * P i (ins i z x) = C * b i -/ simp only [Pe,mul_mul_mul_comm (F _) (∫ z:Space,_) (F _),integral_mul_const,integral_const_mul,C,b,sq]
  have e3 (i j) (ne:i≠j) (sp:i.1<up ↔ j.1<up) : ∫ x,P j x*P i x=0 := by
    have z (x) : ∫ z,F z*a i (update x j z)=0 := by
      have I : Integrable (uncurry fun z w => p (update (update x j z) i w)*(F z*F w)) (volume.prod volume) := (bp.comp (Continuous.measurable (by fun_prop))).int (h.2.mul_prod h.2)
      have e (z w) : p (update (update x j z) i w)*(F z*F w)= -(p (update (update x j w) i z)*(F w*F z)) := by
        rw [← neg_mul,← A i j ne sp,mul_comm (F z)]; congr 2; funext k
        --> k : Fin (n + 1)  ⊢ update (update x j z) i w k = (update (update x j w) i z ∘ ⇑(Equiv.swap i j)) k
        simp only [comp,update_apply,Equiv.swap_apply_def]; /-> ⊢ (if k = i then w else if k = j then z else x k) = if (if k = i then j else if k = j then i else k) = i then z else if (if k = i then j else if k = j then i else k) = j then w else x (if k = i then j else if k = j then i else k) -/ grind
      have := integral_integral_swap I
      --> this : ∫ (x_1 : Space) (y : Space), p (update (update x j x_1) i y) * (F x_1 * F y) = ∫ (y : Space) (x_1 : Space), p (update (update x j x_1) i y) * (F x_1 * F y)
      conv_rhs at this => enter [2,w,2,z]; rw [e]
      --> this : … = ∫ (w : Space) (z : Space), -(p (update (update x j w) i z) * (F w * F z))
      simp only [integral_neg] at this
      --> this : … = -∫ (x_1 : Space) (y : Space), p (update (update x j x_1) i y) * (F x_1 * F y)
      refine Eq.trans ?_ (self_eq_neg.1 this)
      --> ⊢ … = ∫ (x_1 : Space) (y : Space), p (update (update x j x_1) i y) * (F x_1 * F y)
      simp only [a,← integral_const_mul]; congr 1; ext z; congr 1; ext w; /-> z w : Space  ⊢ F z * (F w * p (update (update x j z) i w)) = p (update (update x j z) i w) * (F z * F w) -/ ring
    rw [← (slic j ((bP j).int (IP i))).e]
    --> ⊢ ∫ (x : Cf n) (z : Space), P j (ins j z x) * P i (ins j z x) = 0
    obtain ⟨k,hk⟩ := Fin.exists_succAbove_eq ne
    --> k : Fin n;  hk : j.succAbove k = i
    refine integral_eq_zero_of_ae (.of_forall fun y => ?_)
    --> y : Cf n  ⊢ (fun x => ∫ (z : Space), P j (ins j z x) * P i (ins j z x)) y = 0 y
    refine Eq.trans ?_ (mul_eq_zero_of_right (F (y k)*∫ z,F z*p (ins j z y)) (z (ins j 0 y)))
    --> ⊢ … = (F (y k) * ∫ (z : Space), F z * p (ins j z y)) * ∫ (z : Space), F z * a i (update (ins j 0 y) j z)
    rw [← integral_const_mul]; dsimp only; congr 1; ext z; rw [Pe,insU]; simp only [P,← hk,ins2]; /-> z : Space  ⊢ (F z * ∫ (z : Space), F z * p (ins j z y)) * (F (y k) * a (j.succAbove k) (ins j z y)) = … * (F z * a (j.succAbove k) (ins j z y)) -/ ring
  have C0 : 0≤C := integral_nonneg fun _ => mul_self_nonneg _
  have K (t:Finset (Fin (n+1))) (sp:∀ i∈t,∀ j∈t,(i.1<up ↔ j.1<up)) : ∑ i∈t,b i≤C := by
    have q (l:ℝ) : 0≤1*(l*l)+(2*∑ i∈t,b i)*l+C*∑ i∈t,b i := by
      have X := HI.sum t fun i m => HI.sum t fun j k => (show HI (fun x => P i x*P j x) (if j=i then C*b i else 0) from ⟨(bP i).int (IP j),by split_ifs with e; /-> i : Fin (n + 1);  m : i ∈ t;  j : Fin (n + 1);  k : j ∈ t;  e : j = i  ⊢ ∫ (x : Cf (n + 1)), P i x * P j x = C * b i -/ exacts [e ▸ e2 j,e3 j i e (sp j k i m)]⟩)
      --> X : HI (fun x => ∑ i ∈ t, ∑ i_1 ∈ t, P i x * P i_1 x) (∑ i ∈ t, ∑ i_1 ∈ t, if i_1 = i then C * b i else 0)
      have X' : HI (fun x => (∑ i∈t,P i x)^2) (C*∑ i∈t,b i) := X.cg (fun x => by rw [sq,sum_mul_sum]) (by simp [mul_sum])
      have W := HI.sum t fun i _ => (show HI _ (b i) from ⟨(bP i).int Ip,(e1 i).e.symm⟩)
      --> W : HI (fun x => ∑ i ∈ t, P i x * p x) (∑ i ∈ t, b i)
      exact (((((HI.mk (integrable_of_integral_eq_one N) N).mul (l*l)).add (W.mul (2*l))).add X').cg (g:=fun x => (l*p x+∑ i∈t,P i x)^2) (fun x => by rw [← sum_mul]; ring) (by ring)).nn fun _ => sq_nonneg _
    have := discrim_le_zero q; unfold discrim at this; /-> this : (2 * ∑ i ∈ t, b i) ^ 2 - 4 * 1 * (C * ∑ i ∈ t, b i) ≤ 0 -/ nlinarith
  refine ⟨fun i => (e1 i).i,?_⟩
  --> ⊢ ∑ i, ∫ (y : Cf n), (∫ (z : Space), F z * p (ins i z y)) ^ 2 ≤ 2 * ∫ (z : Space), F z * F z
  rw [← sum_filter_add_sum_filter_not univ (fun i:Fin (n+1) => i.1<up),two_mul]
  --> ⊢ (∑ x with ↑x < up, ∫ (y : Cf n), (∫ (z : Space), F z * p (ins x z y)) ^ 2) + ∑ x with ¬↑x < up, ∫ (y : Cf n), (∫ (z : Space), F z * p (ins x z y)) ^ 2 ≤ (∫ (z : Space), F z * F z) + ∫ (z : Space), F z * F z
  exact add_le_add (K _ (by grind)) (K _ (by grind))
def dp {n} (p:Cf n→ℝ) (i:Fin n) (k:Fin 3) (x:Cf n) := fderiv ℝ p x (Pi.single i (ee k))
lemma dpU {n} {p:Cf n→ℝ} (h:Differentiable ℝ p) (i k x z) : fderiv ℝ (fun z => p (update x i z)) z (ee k)=dp p i k (update x i z) := by
  erw [((h _).hasFDerivAt.comp z (hasFDerivAt_update x (i:=i) z)).fderiv]
  --> ⊢ (fderiv ℝ p (update x i z) ∘SL ContinuousLinearMap.pi (Pi.single i (ContinuousLinearMap.id ℝ Space))) (ee k) = dp p i k (update x i z)
  rw [ContinuousLinearMap.comp_apply,dp]; congr 1; funext j
  --> j : Fin n
  --> ⊢ (ContinuousLinearMap.pi (Pi.single i (ContinuousLinearMap.id ℝ Space))) (ee k) j = Pi.single i (ee k) j
  by_cases e:j=i
  --> e : j = i
  · subst e; /-> ⊢ (ContinuousLinearMap.pi (Pi.single j (ContinuousLinearMap.id ℝ Space))) (ee k) j = Pi.single j (ee k) j -/ simp
  --> e : ¬j = i
  · simp [e]
lemma nucI {n} {g:Cf n→ℝ} (c:Continuous g) (s:HasCompactSupport g) (i A) : Integrable fun x:Cf n => 1/‖x i-A‖*g x :=
  csi c s fun f h => ((one_b (fun _ => h.2) i (hI (h.ci A))).cg (fun x => by rw [← mul_prod_erase _ _ (mem_univ i)]; ring) rfl).i
lemma repI {n} {g:Cf (n+1)→ℝ} (c:Continuous g) (s:HasCompactSupport g) {i j} (ne:j≠i) : Integrable fun x:Cf (n+1) => 1/‖x i-x j‖*g x :=
  csi c s fun f h => (two_b (fun _ => h) ne).i
def RR (A:ℕ) : Space := WithLp.toLp 2 fun k:Fin 3 => Numerics.pos A k
lemma RRd (A B) : ‖RR A-RR B‖^2=dist2 A B := by simp [nsq,dist2,sum_range,RR]
lemma nucE : nuclei=(List.range 36).map fun A => ((Z A:ℝ),RR A) := by
  have this (A:ℕ) : RR A= !₂[Numerics.pos A 0,Numerics.pos A 1,Numerics.pos A 2] := by ext k; /-> k : Fin 3  ⊢ (RR A).ofLp k = !₂[pos A 0, pos A 1, pos A 2].ofLp k -/ fin_cases k <;> rfl
  simp only [this]; /-> ⊢ nuclei = List.map (fun A => (↑(Z A), !₂[pos A 0, pos A 1, pos A 2])) (List.range 36) -/ norm_num [nuclei,List.range_succ,Z,Numerics.pos,PX,PY,PZ]
lemma lsum (n) (f:ℕ→ℝ) : ((List.range n).map f).sum=∑ i∈range n,f i := rfl
lemma nrE (n) (f:ℕ→ℝ×Space) : nuclearRepulsion ((List.range n).map f)=∑ A∈range n,∑ B∈range n,if A<B then (f A).1*(f B).1/‖(f A).2-(f B).2‖ else 0 := by
  induction n generalizing f with
  | zero => rfl
  | succ n h => simp [List.range_succ_eq_map,nuclearRepulsion,h,sum_range_succ',lsum]; ring
abbrev Mo := molecule 148 74 nuclei
lemma potE (x) : Mo.potential x=(∑ i,∑ j∈Iio i,1/‖x i-x j‖)-(∑ A∈range 36,(Z A:ℝ)*∑ i,1/‖x i-RR A‖)+NR := by
  change coulomb _ _+_=_
  --> ⊢ coulomb nuclei x + nuclearRepulsion nuclei = …
  rw [nucE,nrE,coulomb,sum_sub_distrib]
  --> ⊢ (∑ x_1, ∑ j < x_1, 1 / ‖x x_1 - x j‖ - ∑ x_1, (List.map (fun n => n.1 / ‖x x_1 - n.2‖) (List.map (fun A => (↑(Z A), RR A)) (List.range 36))).sum + ∑ A ∈ range 36, ∑ B ∈ range 36, if A < B then (↑(Z A), RR A).1 * (↑(Z B), RR B).1 / ‖(↑(Z A), RR A).2 - (↑(Z B), RR B).2‖ else 0) = …
  simp only [NR,← RRd,sqrt_sq (norm_nonneg _),List.map_map,lsum,comp,mul_sum,mul_one_div]
  --> ⊢ (∑ x_1, ∑ j < x_1, 1 / ‖x x_1 - x j‖ - ∑ x_1, ∑ x_2 ∈ range 36, ↑(Z x_2) / ‖x x_1 - RR x_2‖ + ∑ x ∈ range 36, ∑ x_1 ∈ range 36, if x < x_1 then ↑(Z x) * ↑(Z x_1) / ‖RR x - RR x_1‖ else 0) = ∑ x_1, ∑ j < x_1, 1 / ‖x x_1 - x j‖ - ∑ x_1 ∈ range 36, ∑ x_2, ↑(Z x_1) / ‖x x_2 - RR x_1‖ + ∑ x ∈ range 36, ∑ x_1 ∈ range 36, if x < x_1 then ↑(Z x) * ↑(Z x_1) / ‖RR x - RR x_1‖ else 0
  rw [sum_comm (s:=univ) (t:=range 36)]
lemma kinE (p x) : kinetic Mo.mass p x=∑ i,∑ k,dp p i k x^2/2 := by simp only [kinetic,molecule,mul_one,dp,ee]
lemma scal {p:Cf 148→ℝ} (c:ContDiff ℝ (⊤:ℕ∞) p) (s:HasCompactSupport p) (A:Pauli 74 p) (N:0<∫ x,p x^2) : ∃ q,Mo.IsState q ∧ Mo.energy q=Mo.energy p/∫ x,p x^2 := by
  obtain ⟨t,e⟩ : ∃ t:ℝ,t^2=(∫ x,p x^2)⁻¹ := ⟨_,sq_sqrt (by positivity)⟩
  refine ⟨fun x => t*p x,⟨contDiff_const.mul c,s.mul_left,fun i j a b x => by simp only [A i j a b x,mul_neg],by simp only [mul_pow,integral_const_mul,e,inv_mul_cancel₀ N.ne']⟩,?_⟩
  --> ⊢ (Mo.energy fun x => t * p x) = Mo.energy p / ∫ (x : Cf 148), p x ^ 2
  rw [div_eq_inv_mul,← e]; unfold Particles.energy; rw [← integral_const_mul]
  --> ⊢ ∫ (x : Fin 148 → Space), kinetic Mo.mass (fun x => t * p x) x + Mo.potential x * (fun x => t * p x) x ^ 2 = ∫ (a : Fin 148 → Space), t ^ 2 * (kinetic Mo.mass p a + Mo.potential a * p a ^ 2)
  refine integral_congr_ae (.of_forall fun x => ?_)
  --> x : Fin 148 → Space  ⊢ (fun x => …) x = (fun a => …) x
  simp only [kinE,dp,fderiv_const_mul (c.differentiable (by simp) x),ContinuousLinearMap.smul_apply,smul_eq_mul,mul_pow,mul_div_assoc,← mul_sum]; /-> ⊢ t ^ 2 * ∑ i, ∑ i_1, (fderiv ℝ p x) (Pi.single i (ee i_1)) ^ 2 / 2 + Mo.potential x * (t ^ 2 * p x ^ 2) = t ^ 2 * (∑ i, ∑ k, (fderiv ℝ p x) (Pi.single i (ee k)) ^ 2 / 2 + Mo.potential x * p x ^ 2) -/ ring
lemma cutf {p:Cf 148→ℝ} (c:ContDiff ℝ (⊤:ℕ∞) p) (A:Pauli 74 p) {n v E:ℝ} {t:Fin 148→Fin 3→ℝ} (n0:0<n) (N:HI (fun x => p x^2) n) (V:HI (fun x => Mo.potential x*p x^2) v) (T:∀ i k,HI (fun x => dp p i k x^2) (t i k)) (L:((∑ i,∑ k,t i k/2)+v)/n<E) : ∃ q,Mo.IsState q ∧ Mo.energy q<E := by
  obtain ⟨χ,χc,χs,χ0,χp⟩ : ∃ χ:Cf 148→ℝ,ContDiff ℝ (⊤:ℕ∞) χ ∧ HasCompactSupport χ ∧ χ 0=1 ∧ ∀ (e:Equiv.Perm (Fin 148)) x,χ (x∘e)=χ x := by
    let b : ContDiffBump (0:Space) := ⟨1,2,one_pos,one_lt_two⟩
    refine ⟨fun x => ∏ i,b (x i),contDiff_prod fun i _ => b.contDiff.comp (by fun_prop),HasCompactSupport.intro (isCompact_univ_pi fun _ => b.hasCompactSupport) fun x h => ?_,prod_eq_one fun _ _ => b.one_of_mem_closedBall (by simp [b]),fun e x => Equiv.prod_comp e fun i => b (x i)⟩
    --> x : Cf 148;  h : x ∉ Set.univ.pi fun x => tsupport ↑b  ⊢ ∏ i, ↑b (x i) = 0
    rw [Set.mem_univ_pi,not_forall] at h; obtain ⟨i,h⟩ := h
    --> i : Fin 148;  h : x i ∉ tsupport ↑b
    exact prod_eq_zero (mem_univ i) (image_eq_zero_of_notMem_tsupport h)
  have DC {f g:Cf 148→ℝ} (c:Continuous f) (s:HasCompactSupport f) (I:Integrable g) : ∃ J:ℝ→ℝ,Continuous J ∧ J 0=f 0*∫ x,g x ∂volume ∧ ∀ e:ℝ,HI (fun x => f (e•x)*g x) (J e) := by
    obtain ⟨C,b⟩ := c.bounded_above_of_compact_support s
    --> C : ℝ;  b : ∀ (x : Cf 148), ‖f x‖ ≤ C
    have K (e:ℝ) : Integrable fun x => f (e•x)*g x := BM.int ⟨by fun_prop,C,fun _ => b _⟩ I
    exact ⟨_,continuous_of_dominated (fun e => (K e).1) (fun e => .of_forall fun x => norm_mul_le_of_le (b _) le_rfl) (I.norm.const_mul C) (.of_forall fun x => by fun_prop),by simp only [zero_smul,integral_const_mul],fun e => hI (K e)⟩
  let q (e:ℝ) (x) := χ (e•x)*p x
  have cc := χc.continuous
  --> cc : Continuous χ
  have dc {p:Cf 148→ℝ} (c:ContDiff ℝ (⊤:ℕ∞) p) (i k) : Continuous (dp p i k) := (c.continuous_fderiv (by simp)).clm_apply continuous_const
  have D2 := fun {g} => @DC (fun x => χ x^2) g (by fun_prop) (sqs χs)
  --> D2 : ∀ {g : Cf 148 → ℝ}, Integrable g volume → ∃ J, Continuous J ∧ J 0 = χ 0 ^ 2 * ∫ (x : Cf 148), g x ∧ ∀ (e : ℝ), HI (fun x => χ (e • x) ^ 2 * g x) (J e)
  obtain ⟨JN,cN,zN,hN⟩ := D2 N.i
  --> JN : ℝ → ℝ;  cN : Continuous JN;  zN : JN 0 = χ 0 ^ 2 * ∫ (x : Cf 148), p x ^ 2
  --> hN : ∀ (e : ℝ), HI (fun x => χ (e • x) ^ 2 * p x ^ 2) (JN e)
  obtain ⟨JV,cV,zV,hV⟩ := D2 V.i
  --> JV : ℝ → ℝ;  cV : Continuous JV;  zV : JV 0 = χ 0 ^ 2 * ∫ (x : Cf 148), Mo.potential x * p x ^ 2
  --> hV : ∀ (e : ℝ), HI (fun x => χ (e • x) ^ 2 * (Mo.potential x * p x ^ 2)) (JV e)
  have K (i k) : ∃ J:ℝ→ℝ,Continuous J ∧ J 0=t i k/2 ∧ ∀ e,HI (fun x => dp (q e) i k x^2/2) (J e) := by
    have := dc χc i k
    --> this : Continuous (dp χ i k)
    obtain ⟨a,ca,za,ha⟩ := D2 (T i k).i
    --> a : ℝ → ℝ;  ca : Continuous a;  za : a 0 = χ 0 ^ 2 * ∫ (x : Cf 148), dp p i k x ^ 2
    --> ha : ∀ (e : ℝ), HI (fun x => χ (e • x) ^ 2 * dp p i k x ^ 2) (a e)
    obtain ⟨b,cb,_,hb⟩ := DC (f:=fun x => dp χ i k x^2) (by fun_prop) (sqs (χs.fderiv_apply ℝ _)) N.i
    --> b : ℝ → ℝ;  cb : Continuous b;  left✝ : b 0 = dp χ i k 0 ^ 2 * ∫ (x : Cf 148), p x ^ 2
    --> hb : ∀ (e : ℝ), HI (fun x => dp χ i k (e • x) ^ 2 * p x ^ 2) (b e)
    obtain ⟨d,cd,_,hd⟩ := DC (f:=fun x => χ x*dp χ i k x) (g:=fun x => p x*dp p i k x) (by fun_prop) χs.mul_right ((N.add (T i k)).i.mono' (c.continuous.mul (dc c i k)).aestronglyMeasurable (.of_forall fun x => abs_le.2 ⟨by nlinarith [sq_nonneg (p x+dp p i k x)],by nlinarith [sq_nonneg (p x-dp p i k x)]⟩))
    --> d : ℝ → ℝ;  cd : Continuous d;  left✝ : d 0 = χ 0 * dp χ i k 0 * ∫ (x : Cf 148), p x * dp p i k x
    --> hd : ∀ (e : ℝ), HI (fun x => χ (e • x) * dp χ i k (e • x) * (p x * dp p i k x)) (d e)
    refine ⟨fun e => 1/2*a e+e^2/2*b e+e*d e,by fun_prop,by simp only [za,χ0,(T i k).e]; ring,fun e => ((((ha e).mul _).add ((hb e).mul _)).add ((hd e).mul _)).cg (fun x => ?_) rfl⟩
    --> e : ℝ;  x : Cf 148
    --> ⊢ 1 / 2 * (χ (e • x) ^ 2 * dp p i k x ^ 2) + e ^ 2 / 2 * (dp χ i k (e • x) ^ 2 * p x ^ 2) + e * (χ (e • x) * dp χ i k (e • x) * (p x * dp p i k x)) = dp (q e) i k x ^ 2 / 2
    have : HasFDerivAt (q e) _ x := ((χc.differentiable (by simp) (e•x)).hasFDerivAt.comp x ((hasFDerivAt_id (𝕜:=ℝ) x).const_smul e)).mul (c.differentiable (by simp) x).hasFDerivAt
    --> this : HasFDerivAt (q e) ((χ ∘ HSMul.hSMul e) x • fderiv ℝ p x + p x • fderiv ℝ χ (e • x) ∘SL (e • ContinuousLinearMap.id ℝ (Cf 148))) x
    simp [dp,this.fderiv]; /-> ⊢ 2⁻¹ * (χ (e • x) ^ 2 * (fderiv ℝ p x) (Pi.single i (ee k)) ^ 2) + e ^ 2 / 2 * ((fderiv ℝ χ (e • x)) (Pi.single i (ee k)) ^ 2 * p x ^ 2) + e * (χ (e • x) * (fderiv ℝ χ (e • x)) (Pi.single i (ee k)) * (p x * (fderiv ℝ p x) (Pi.single i (ee k)))) = (χ (e • x) * (fderiv ℝ p x) (Pi.single i (ee k)) + p x * (e * (fderiv ℝ χ (e • x)) (Pi.single i (ee k)))) ^ 2 / 2 -/ ring
  choose J cJ zJ hJ using K
  --> J : Fin 148 → Fin 3 → ℝ → ℝ;  cJ : ∀ (i : Fin 148) (k : Fin 3), Continuous (J i k)
  --> zJ : ∀ (i : Fin 148) (k : Fin 3), J i k 0 = t i k / 2
  --> hJ : ∀ (i : Fin 148) (k : Fin 3) (e : ℝ), HI (fun x => dp (q e) i k x ^ 2 / 2) (J i k e)
  have eN (e) : ∫ x,q e x^2=JN e := ((hN e).cg (fun x => (mul_pow _ _ _).symm) rfl).e
  have eE (e) : Mo.energy (q e)=∑ i,∑ k,J i k e+JV e := (((HI.sum univ fun i _ => HI.sum univ fun k _ => hJ i k e).add (hV e)).cg (fun x => by simp only [kinE,q]; ring) rfl).e
  simp only [χ0,one_pow,one_mul,N.e,V.e] at zN zV
  --> zN : JN 0 = n;  zV : JV 0 = v
  rw [← zN] at n0
  --> n0 : 0 < JN 0
  have C : ContinuousAt (fun e => (∑ i,∑ k,J i k e+JV e)/JN e) 0 := ContinuousAt.div (Continuous.continuousAt (by fun_prop)) cN.continuousAt n0.ne'
  obtain ⟨e,⟨a,b⟩,ne⟩ := (((((cN.tendsto 0).eventually_const_lt n0).and (C.tendsto.eventually_lt_const (u:=E) (by simpa only [zJ,zN,zV] using L))).filter_mono (nhdsWithin_le_nhds (s:={0}ᶜ))).and self_mem_nhdsWithin).exists
  --> e : ℝ;  ne : e ∉ {0};  a : 0 < JN e;  b : (∑ i, ∑ k, J i k e + JV e) / JN e < E
  obtain ⟨r,s,h⟩ := scal (p:=q e) ((χc.comp (by fun_prop)).mul c) (χs.comp_smul (show e≠0 from ne)).mul_right (fun i j a b x => by
    --> i j : Fin 148;  a : i ≠ j;  b : ↑i < 74 ↔ ↑j < 74;  x : Fin 148 → Space
    --> ⊢ q e (x ∘ ⇑(Equiv.swap i j)) = -q e x
    change χ ((e•x)∘Equiv.swap i j)*_=_; rw [χp,A i j a b,mul_neg]) (by rwa [eN])
  --> r : (Fin 148 → Space) → ℝ;  s : Mo.IsState r
  --> h : Mo.energy r = Mo.energy (q e) / ∫ (x : Cf 148), q e x ^ 2
  exact ⟨r,s,by rwa [h,eE,eN]⟩
end
noncomputable section
open MeasureTheory Numerics Finset Real Filter Topology Function
def st (c:ℕ→ℝ) (r:ℝ) := ∑ i∈range nc,(Set.Ioc (rr i) (rr (i+1))).indicator (fun _ => c i) r
lemma stB (c) : BM (st c) := ⟨Finset.measurable_sum _ fun _ _ => measurable_const.indicator measurableSet_Ioc,∑ i∈range nc,‖c i‖,fun r => norm_sum_le_of_le _ fun i _ => norm_indicator_le_norm_self _ _⟩
def Cell (r:ℝ) (i:ℕ) := i≤nc ∧ rr i < r ∧ (i<nc → r≤rr (i+1))
lemma sdE (a b) : (sd a b:ℝ)=((a:ℝ)-b)^2 := by
  rcases le_total a b with h|h <;> simp [sd,Nat.sub_eq_zero_of_le h,Nat.cast_sub h] <;> ring
def chi (A j:ℕ) (r:ℝ) : ℝ := if r≤rr (cut A j) then 1 else 0
def WW (A) (r:ℝ) := glob A r+∑ j∈range nj,cw j*(chi A j r*loc A j r)-Z A*(1/r)
variable (F:Facts)
include F
lemma rrm {i j} (h:i≤j) (k:j≤nc) : rr i≤rr j := by
  induction j,h using Nat.le_induction with
  --> k : i ≤ nc  ⊢ rr i ≤ rr i
  | base => rfl
  --> ih : j ≤ nc → rr i ≤ rr j;  k : j + 1 ≤ nc  ⊢ rr i ≤ rr (j + 1)
  | succ j _ ih => exact (ih (by omega)).trans (F.1.2.2 j k).le
lemma rr0 {i} (h:i≤nc) : 0≤rr i := F.1.1.ge.trans (rrm F (Nat.zero_le _) h)
lemma cell {r:ℝ} (h:0 < r) : ∃ i,Cell r i := by
  have this (n:ℕ) : ∃ i≤n,rr i < r ∧ (i<n → r≤rr (i+1)) := by
    induction n with
    --> ⊢ ∃ i ≤ 0, rr i < r ∧ (i < 0 → r ≤ rr (i + 1))
    | zero => exact ⟨0,le_rfl,F.1.1.trans_lt h,by simp⟩
    | succ n ih =>
      --> ih : ∃ i ≤ n, rr i < r ∧ (i < n → r ≤ rr (i + 1))
      --> ⊢ ∃ i ≤ n + 1, rr i < r ∧ (i < n + 1 → r ≤ rr (i + 1))
      obtain ⟨i,a,b,c⟩ := ih
      --> i : ℕ;  a : i ≤ n;  b : rr i < r;  c : i < n → r ≤ rr (i + 1)
      by_cases l:rr (n+1) < r
      --> l : rr (n + 1) < r
      · exact ⟨n+1,le_rfl,l,by simp⟩
      --> l : ¬rr (n + 1) < r
      · clear F; exact ⟨i,by omega,b,by grind⟩
  exact this nc
lemma cle {r i j} (h:Cell r i) (k:j≤nc) : r≤rr j ↔ i<j :=
  ⟨fun l => by by_contra n; linarith [rrm F (not_lt.1 n) h.1,h.2.1],fun l => (h.2.2 (by omega)).trans (rrm F l k)⟩
lemma st0 (c r) (h:rr nc < r) : st c r=0 := sum_eq_zero fun i m => Set.indicator_of_notMem (fun k => (k.2.trans (rrm F (mem_range.1 m) le_rfl)).not_gt h) _
lemma st1 {r i} (l:i<nc) (h:r∈Set.Ioc (rr i) (rr (i+1))) (c) : st c r=c i := by
  rw [st,sum_eq_single_of_mem i (mem_range.2 l),Set.indicator_of_mem h]
  --> ⊢ ∀ b ∈ range nc, b ≠ i → (Set.Ioc (rr b) (rr (b + 1))).indicator (fun x => c b) r = 0
  intro j m n; refine Set.indicator_of_notMem (fun k => ?_) _
  --> j : ℕ;  m : j ∈ range nc;  n : j ≠ i;  k : r ∈ Set.Ioc (rr j) (rr (j + 1))  ⊢ False
  rcases n.lt_or_gt with n|n
  --> n : j < i
  · linarith [rrm F (i:=j+1) n l.le,k.2,h.1]
  --> n : i < j
  · linarith [rrm F (i:=i+1) n (mem_range.1 m).le,k.1,h.2]
lemma wnn {A} (a:A<36) (r) : 0 ≤ st (pr 0 A) r := sum_nonneg fun i m => Set.indicator_nonneg (fun _ _ => (F.2.2.2.2.2.1 A a i (mem_range.1 m)).2.2) _
omit F in
lemma stI (c) {g:ℝ→ℝ} (h:Continuous g) (a b) : IntervalIntegrable (fun r => st c r*g r) volume a b := ⟨(stB c).int h.integrableOn_Ioc,(stB c).int h.integrableOn_Ioc⟩
lemma nrmE (A l k) : ∫ r in Set.Ioc 0 (rr nc),st (ff A l k) r^2*r^2=nrm A l k := by
  have B := (stB (ff A l k)).mul (stB (ff A l k)); simp only [← sq] at B
  --> B : BM fun x => st (ff A l k) x ^ 2
  rw [← intervalIntegral.integral_of_le (rr0 F le_rfl),← F.1.1,← intervalIntegral.sum_integral_adjacent_intervals fun _ _ => ⟨B.int (continuous_pow 2).integrableOn_Ioc,B.int (continuous_pow 2).integrableOn_Ioc⟩]
  --> ⊢ ∑ k_1 ∈ range nc, ∫ (x : ℝ) in rr k_1..rr (k_1 + 1), st (ff A l k) x ^ 2 * x ^ 2 = nrm A l k
  refine sum_congr rfl fun i m => ?_
  --> i : ℕ;  m : i ∈ range nc
  --> ⊢ ∫ (x : ℝ) in rr i..rr (i + 1), st (ff A l k) x ^ 2 * x ^ 2 = ff A l k i ^ 2 * ((rr (i + 1) ^ 3 - rr i ^ 3) / 3)
  rw [mem_range] at m; have o := (F.1.2.2 i m).le
  --> m : i < nc;  o : rr i ≤ rr (i + 1)
  rw [intervalIntegral.integral_of_le o,setIntegral_congr_fun (g:=fun r => ff A l k i^2*r^2) measurableSet_Ioc (fun r h => by simp only [st1 F m h]),← intervalIntegral.integral_of_le o]; /-> ⊢ ∫ (x : ℝ) in rr i..rr (i + 1), ff A l k i ^ 2 * x ^ 2 = ff A l k i ^ 2 * ((rr (i + 1) ^ 3 - rr i ^ 3) / 3) -/ norm_num
lemma radial {A l} (a:A<36) (hl:l<3) (u v:ℝ→ℝ) (d:∀ r,HasDerivAt u (v r) r) (cv:Continuous v) : 0≤(∫ r in Set.Ioc 0 (rr nc),Qf (st (pr 0 A) r) (st (zz A) r) l r (u r) (v r))+∑ k∈range 3,(∫ r in Set.Ioc 0 (rr nc),st (ff A l k) r*(r^2*u r))^2 := by
  have cu : Continuous u := continuous_iff_continuousAt.2 fun r => (d r).continuousAt
  let Q (r) := Qf (st (pr 0 A) r) (st (zz A) r) l r (u r) (v r)
  have IQ (a b) : IntervalIntegrable Q volume a b := (stI _ (by fun_prop) a b).sub (stI _ (by fun_prop) a b)
  let J (k) (t:ℝ) := ∫ r in 0..t,st (ff A l k) r*(r^2*u r)
  have IJ (k) := stI (ff A l k) (g:=fun r => r^2*u r) (by fun_prop)
  --> IJ : ∀ (k : ℕ) (a b : ℝ), IntervalIntegrable (fun r => st (ff A l k) r * (r ^ 2 * u r)) volume a b
  let y (k:ℕ) := if k=0 then u else J (k-1)
  have cy (k) : Continuous (y k) := by dsimp only [y]; split_ifs; /-> h✝ : k = 0  ⊢ Continuous u -/ exacts [cu,intervalIntegral.continuous_primitive (IJ _) 0]
  let S (i) := ∑ a∈range 4,∑ b∈range 4,y a (rr i)*Ms A l i a b*y b (rr i)
  obtain ⟨e1,e2,e3,e4,e5⟩ := F.2.2.2.2.2.2.2.2.1 A a l hl
  --> e1 : psd 4 fun a b => (if a = b ∧ 0 < a then 1 else 0) - Ms A l nc a b;  e2 : ∀ k < 3, ff A l k 0 = 0
  --> e3 : 0 < zz A 0;  e4 : 2 * zz A 0 * rr 1 ≤ pr 0 A 0;  e5 : zz A 0 * rr 1 ^ 2 ≤ Ms A l 1 0 0
  have step (i) (p:i≠0) (m:i<nc) : -S (i+1)- -S i≤∫ r in rr i..rr (i+1),Q r := by
    have o := F.1.2.2 i m; have o0 := rr0 F m.le; have hp := sub_pos.2 o
    --> o : rr i < rr (i + 1);  o0 : 0 ≤ rr i;  hp : 0 < rr (i + 1) - rr i
    let M' (a b) := (Ms A l (i+1) a b-Ms A l i a b)/(rr (i+1)-rr i)
    let M (r a b) := Ms A l i a b+(r-rr i)*M' a b
    let y' (k:ℕ) (r s:ℝ) := if k=0 then v r else ff A l (k-1) i*(s*u r)
    let T (r t s) := ∑ a∈range 4,∑ b∈range 4,((y' a r s*M t a b+y a r*M' a b)*y b r+y a r*M t a b*y' b r s)
    have M0 (a b) : M (rr i) a b=Ms A l i a b := by simp [M]
    have M1 (a b) : M (rr (i+1)) a b=Ms A l (i+1) a b := by simp only [M,M']; field_simp; /-> ⊢ Ms A l i a b + (Ms A l (i + 1) a b - Ms A l i a b) = Ms A l (i + 1) a b -/ ring
    have := intervalIntegral.sub_le_integral_of_hasDeriv_right_of_le (g:=fun r => -∑ a∈range 4,∑ b∈range 4,y a r*M r a b*y b r) (g':=fun r => -T r r (r^2)) o.le (Continuous.continuousOn (by simp only [M]; fun_prop)) ?_ ((intervalIntegrable_iff_integrableOn_Icc_of_le o.le).1 (IQ _ _)) ?_
    --> this : -∑ a ∈ range 4, ∑ b ∈ range 4, y a (rr (i + 1)) * M (rr (i + 1)) a b * y b (rr (i + 1)) - -∑ a ∈ range 4, ∑ b ∈ range 4, y a (rr i) * M (rr i) a b * y b (rr i) ≤ ∫ (y : ℝ) in rr i..rr (i + 1), Q y
    · simpa only [M0,M1] using this
    --> ⊢ ∀ x ∈ Set.Ioo (rr i) (rr (i + 1)), HasDerivWithinAt (fun r => -∑ a ∈ range 4, ∑ b ∈ range 4, y a r * M r a b * y b r) (-T x x (x ^ 2)) (Set.Ioi x) x
    · intro r h
      --> r : ℝ;  h : r ∈ Set.Ioo (rr i) (rr (i + 1))  ⊢ HasDerivWithinAt … (-T r r (r ^ 2)) (Set.Ioi r) r
      have dy (k) : HasDerivAt (y k) (y' k r (r^2)) r := by
        dsimp only [y,y']; split_ifs
        --> h✝ : k = 0  ⊢ HasDerivAt u (v r) r
        · exact d r
        --> h✝ : ¬k = 0  ⊢ HasDerivAt (J (k - 1)) (ff A l (k - 1) i * (r ^ 2 * u r)) r
        rw [← st1 F m ⟨h.1,h.2.le⟩ (ff A l (k-1))]
        --> ⊢ HasDerivAt (J (k - 1)) (st (ff A l (k - 1)) r * (r ^ 2 * u r)) r
        refine intervalIntegral.integral_hasDerivAt_right (IJ _ _ _) ((stB _).m.mul (by fun_prop)).stronglyMeasurable.stronglyMeasurableAtFilter (ContinuousAt.mul ?_ (by fun_prop))
        --> ⊢ ContinuousAt (st (ff A l (k - 1))) r
        refine (continuousAt_const (y:=ff A l (k-1) i)).congr ?_
        --> ⊢ (fun x => ff A l (k - 1) i) =ᶠ[𝓝 r] st (ff A l (k - 1))
        filter_upwards [Ioc_mem_nhds h.1 h.2] with t h using (st1 F m h _).symm
      have dM (a b) : HasDerivAt (M · a b) (M' a b) r := ((((hasDerivAt_id' r).sub_const _).mul_const _).const_add _).congr_deriv (one_mul _)
      exact (HasDerivAt.fun_sum fun a _ => HasDerivAt.fun_sum fun b _ => ((dy a).fun_mul (dM a b)).fun_mul (dy b)).fun_neg.hasDerivWithinAt
    --> ⊢ ∀ x ∈ Set.Ioo (rr i) (rr (i + 1)), -T x x (x ^ 2) ≤ Q x
    · intro r h
      --> r : ℝ;  h : r ∈ Set.Ioo (rr i) (rr (i + 1))  ⊢ -T r r (r ^ 2) ≤ Q r
      let G (t s) := pr 0 A i*((s*v r^2+lam l*u r^2)/2)-max (zz A i*rr i) (zz A i*rr (i+1))*u r^2+T r t s
      have K (c) (hc:c<2) (d) (hd:d<2) : 0≤G (rr (i+c)) (rr (i+d)^2) := by
        have := (F.2.2.2.2.2.2.2.1 A a l hl i m).resolve_left p c hc d hd fun k => if k=4 then v r else y k r
        --> this : 0 ≤ ∑ i_1 ∈ range 5, ∑ j ∈ range 5, (if i_1 = 4 then v r else y i_1 r) * (fun a b => half A l i (i + c) (rr (i + d) ^ 2) a b + half A l i (i + c) (rr (i + d) ^ 2) b a) i_1 j * if j = 4 then v r else y j r
        have e (a b) : M (rr (i+c)) a b=Ms A l (i+c) a b := by interval_cases c; /-> hc : 0 < 2;  this : 0 ≤ ∑ i_1 ∈ range 5, ∑ j ∈ range 5, (if i_1 = 4 then v r else y i_1 r) * (fun a b => half A l i (i + 0) (rr (i + d) ^ 2) a b + half A l i (i + 0) (rr (i + d) ^ 2) b a) i_1 j * if j = 4 then v r else y j r  ⊢ M (rr (i + 0)) a b = Ms A l (i + 0) a b -/ exacts [M0 a b,M1 a b]
        simp only [G,T,e]
        --> ⊢ 0 ≤ pr 0 A i * ((rr (i + d) ^ 2 * v r ^ 2 + lam l * u r ^ 2) / 2) - max (zz A i * rr i) (zz A i * rr (i + 1)) * u r ^ 2 + ∑ x ∈ range 4, ∑ x_1 ∈ range 4, ((y' x r (rr (i + d) ^ 2) * Ms A l (i + c) x x_1 + y x r * M' x x_1) * y x_1 r + y x r * Ms A l (i + c) x x_1 * y' x_1 r (rr (i + d) ^ 2))
        norm_num [sum_range_succ,half,y,y',M',Ms,lam] at this ⊢
        simp only [div_eq_mul_inv] at this ⊢; linarith
      have aff {a b t x y z:ℝ} (p:a<t) (q:t<b) (hx:0≤x) (hy:0≤y) (e:(b-a)*z=(b-t)*x+(t-a)*y) : 0≤z :=
        nonneg_of_mul_nonneg_right (e ▸ add_nonneg (mul_nonneg (sub_pos.2 q).le hx) (mul_nonneg (sub_pos.2 p).le hy)) (sub_pos.2 (p.trans q))
      have K2 (d) (hd:d<2) : 0≤G r (rr (i+d)^2) := aff h.1 h.2 (K 0 (by omega) d hd) (K 1 (by omega) d hd) (by simp only [G,T,M,sum_range_succ,sum_range_zero,add_zero]; /-> d : ℕ;  hd : d < 2  ⊢ (long) -/ ring)
      have K3 : 0≤G r (r^2) := aff (pow_lt_pow_left₀ h.1 o0 two_ne_zero) (pow_lt_pow_left₀ h.2 (o0.trans h.1.le) two_ne_zero) (K2 0 (by omega)) (K2 1 (by omega)) (by simp [G,T,y',sum_range_succ]; ring)
      have z : zz A i*r ≤ max (zz A i*rr i) (zz A i*rr (i+1)) := by
        rcases le_total 0 (zz A i) with q|q
        --> q : 0 ≤ zz A i
        exacts [le_max_of_le_right (mul_le_mul_of_nonneg_left h.2.le q),le_max_of_le_left (mul_le_mul_of_nonpos_left h.1.le q)]
      simp only [Q,Qf,st1 F m ⟨h.1,h.2.le⟩,G] at K3 ⊢
      --> K3 : 0 ≤ pr 0 A i * ((r ^ 2 * v r ^ 2 + lam l * u r ^ 2) / 2) - max (zz A i * rr i) (zz A i * rr (i + 1)) * u r ^ 2 + T r r (r ^ 2)
      --> ⊢ -T r r (r ^ 2) ≤ pr 0 A i * ((r ^ 2 * v r ^ 2 + lam l * u r ^ 2) / 2) - zz A i * (r * u r ^ 2)
      linarith [mul_le_mul_of_nonneg_right z (sq_nonneg (u r))]
  have n0 := F.1.2.1; have r0 := F.1.1; have r1 := rr0 F (i:=1) n0
  --> n0 : 0 < nc;  r0 : rr 0 = 0;  r1 : 0 ≤ rr 1
  have first : -S 1≤∫ r in 0..rr 1,Q r := by
    have j (k) (h:k<3) : J k (rr 1)=0 := (intervalIntegral.integral_of_le r1).trans (setIntegral_eq_zero_of_forall_eq_zero fun r m => by rw [st1 F n0 (by rwa [r0]),e2 k h,zero_mul])
    refine le_trans ?_ (intervalIntegral.sub_le_integral_of_hasDeriv_right_of_le (g:=fun r => -zz A 0*(r*u r)^2) r1 (by fun_prop) (fun r _ => ((((hasDerivAt_id' r).fun_mul (d r)).fun_pow 2).const_mul _).hasDerivWithinAt) ((intervalIntegrable_iff_integrableOn_Icc_of_le r1).1 (IQ _ _)) fun r h => ?_)
    --> ⊢ -S 1 ≤ -zz A 0 * (rr 1 * u (rr 1)) ^ 2 - -zz A 0 * (0 * u 0) ^ 2
    · simp [S,y,sum_range_succ,j]; /-> ⊢ zz A 0 * (rr 1 * u (rr 1)) ^ 2 ≤ u (rr 1) * Ms A l 1 0 0 * u (rr 1) -/ linarith [mul_le_mul_of_nonneg_right e5 (sq_nonneg (u (rr 1)))]
    --> r : ℝ;  h : r ∈ Set.Ioo 0 (rr 1)  ⊢ -zz A 0 * (↑2 * (r * u r) ^ (2 - 1) * (1 * u r + r * v r)) ≤ Q r
    · simp only [Q,Qf,st1 F n0 ⟨r0.trans_lt h.1,h.2.le⟩]
      --> ⊢ … ≤ pr 0 A 0 * ((r ^ 2 * v r ^ 2 + lam l * u r ^ 2) / 2) - zz A 0 * (r * u r ^ 2)
      have p := h.1; have w := (F.2.2.2.2.2.1 A a 0 n0).2.2
      --> p : 0 < r;  w : 0 ≤ pr 0 A 0
      have q : 0≤pr 0 A 0-2*zz A 0*r := by nlinarith [h.2]
      have : 0≤(pr 0 A 0-2*zz A 0*r)*(r*v r)^2/2+zz A 0*r*(r*v r+u r)^2+pr 0 A 0*lam l*u r^2/2 := by unfold lam; /-> ⊢ 0 ≤ … + pr 0 A 0 * (↑l * (↑l + 1)) * u r ^ 2 / 2 -/ positivity
      norm_num; /-> ⊢ zz A 0 * (r * u r ^ 2) ≤ … + zz A 0 * (2 * (r * u r) * (u r + r * v r)) -/ linarith
  have all (i) (p:1 ≤ i) (m:i≤nc) : -S i≤∫ r in 0..rr i,Q r := by
    induction i,p using Nat.le_induction with
    --> m : 1 ≤ nc  ⊢ -S 1 ≤ ∫ (r : ℝ) in 0..rr 1, Q r
    | base => linarith
    --> ih : i ≤ nc → -S i ≤ ∫ (r : ℝ) in 0..rr i, Q r;  m : i + 1 ≤ nc
    --> ⊢ -S (i + 1) ≤ ∫ (r : ℝ) in 0..rr (i + 1), Q r
    | succ i p ih => rw [← intervalIntegral.integral_add_adjacent_intervals (IQ _ (rr i)) (IQ _ _)]; /-> ⊢ -S (i + 1) ≤ (∫ (x : ℝ) in 0..rr i, Q x) + ∫ (x : ℝ) in rr i..rr (i + 1), Q x -/ linarith [ih (by omega),step i (by omega) m]
  have h := all nc n0 le_rfl; have k := e1 fun k => y k (rr nc)
  --> h : -S nc ≤ ∫ (r : ℝ) in 0..rr nc, Q r
  --> k : 0 ≤ ∑ i ∈ range 4, ∑ j ∈ range 4, y i (rr nc) * (fun a b => (if a = b ∧ 0 < a then 1 else 0) - Ms A l nc a b) i j * y j (rr nc)
  simp only [← intervalIntegral.integral_of_le (rr0 F le_rfl)]
  --> ⊢ 0 ≤ (∫ (r : ℝ) in 0..rr nc, …) + ∑ x ∈ range 3, (∫ (r : ℝ) in 0..rr nc, st (ff A l x) r * (r ^ 2 * u r)) ^ 2
  simp [S,sum_range_succ,y,J,Q] at h k ⊢; /-> ⊢ 0 ≤ … + ((∫ (r : ℝ) in 0..rr nc, st (ff A l 0) r * (r ^ 2 * u r)) ^ 2 + (∫ (r : ℝ) in 0..rr nc, st (ff A l 1) r * (r ^ 2 * u r)) ^ 2 + (∫ (r : ℝ) in 0..rr nc, st (ff A l 2) r * (r ^ 2 * u r)) ^ 2) -/ linarith
lemma boxb (x:Space) (c:ℕ→ℕ) (h:∀ A,Cell ‖x-RR A‖ (c A)) {e} (he:e<2) : ∑ A∈range 36,pr e A (c A)≤kap e := by
  have rd (t:ℝ) : ∃ n:ℤ,(20*n-t)^2≤100 := ⟨round (t/20),by have := abs_le.1 (abs_sub_round (t/20)); /-> t : ℝ;  this : -(1 / 2) ≤ t / 20 - ↑(round (t / 20)) ∧ t / 20 - ↑(round (t / 20)) ≤ 1 / 2  ⊢ (20 * ↑(round (t / 20)) - t) ^ 2 ≤ 100 -/ nlinarith [this.1,this.2]⟩
  obtain ⟨a,ha⟩ := rd (1000*x 0+8800); obtain ⟨b,hb⟩ := rd (1000*x 1+11300); obtain ⟨g,hg⟩ := rd (1000*x 2+13800)
  --> a : ℤ;  ha : (20 * ↑a - (1000 * x.ofLp 0 + 8800)) ^ 2 ≤ 100;  b : ℤ
  --> hb : (20 * ↑b - (1000 * x.ofLp 1 + 11300)) ^ 2 ≤ 100;  g : ℤ
  --> hg : (20 * ↑g - (1000 * x.ofLp 2 + 13800)) ^ 2 ≤ 100
  let y : Space := !₂[20*a-8800,20*b-11300,20*g-13800]
  have near : ‖y-(1000:ℝ)•x‖≤17.4 := by
    refine le_of_sq_le_sq ?_ (by norm_num); rw [nsq]; simp [Fin.sum_univ_three,y]; /-> ⊢ (20 * ↑a - 8800 - 1000 * x.ofLp 0) ^ 2 + (20 * ↑b - 11300 - 1000 * x.ofLp 1) ^ 2 + (20 * ↑g - 13800 - 1000 * x.ofLp 2) ^ 2 ≤ 17.4 ^ 2 -/ linarith
  have this (A:ℕ) : ∃ D:ℕ,(D:ℤ)=(20*a-PX A)^2+(20*b-PY A)^2+(20*g-PZ A)^2 := ⟨_,Int.toNat_of_nonneg (by positivity)⟩
  choose D hD using this
  --> D : ℕ → ℕ
  --> hD : ∀ (A : ℕ), ↑(D A) = (20 * a - ↑(PX A)) ^ 2 + (20 * b - ↑(PY A)) ^ 2 + (20 * g - ↑(PZ A)) ^ 2
  have hR (A) : (D A:ℝ)=(20*a-PX A)^2+(20*b-PY A)^2+(20*g-PZ A)^2 := by exact_mod_cast hD A
  have S : ∑ A∈range 36,Mc e A (bn (min (D A/400) 51000))≤Numerics.lim e := by
    by_cases i:0≤a∧a<840∧0≤b∧b<1160∧0≤g∧g<1500
    --> i : 0 ≤ a ∧ a < 840 ∧ 0 ≤ b ∧ b < 1160 ∧ 0 ≤ g ∧ g < 1500
    · lift a to ℕ using i.1; lift b to ℕ using i.2.2.1; lift g to ℕ using i.2.2.2.2.1
      --> a : ℕ;  ha : (20 * ↑↑a - (1000 * x.ofLp 0 + 8800)) ^ 2 ≤ 100;  b : ℕ
      --> hb : (20 * ↑↑b - (1000 * x.ofLp 1 + 11300)) ^ 2 ≤ 100;  g : ℕ
      --> hg : (20 * ↑↑g - (1000 * x.ofLp 2 + 13800)) ^ 2 ≤ 100
      --> hD : ∀ (A : ℕ), ↑(D A) = (20 * ↑a - ↑(PX A)) ^ 2 + (20 * ↑b - ↑(PY A)) ^ 2 + (20 * ↑g - ↑(PZ A)) ^ 2
      --> hR : ∀ (A : ℕ), ↑(D A) = (20 * ↑↑a - ↑(PX A)) ^ 2 + (20 * ↑↑b - ↑(PY A)) ^ 2 + (20 * ↑↑g - ↑(PZ A)) ^ 2
      --> i : 0 ≤ ↑a ∧ ↑a < 840 ∧ 0 ≤ ↑b ∧ ↑b < 1160 ∧ 0 ≤ ↑g ∧ ↑g < 1500
      have this (A:ℕ) : D A=sxy a b A+sz g A := Nat.cast_injective (R:=ℝ) (by simp [hR,sxy,sz,sdE])
      simp only [this]; /-> ⊢ ∑ x ∈ range 36, Mc e x (bn (min ((sxy a b x + sz g x) / 400) 51000)) ≤ Numerics.lim e -/ exact (F.2.2.2.2.2.2.2.2.2.2.1 e he).2 a (by omega) b (by omega) g (by omega)
    --> i : ¬(0 ≤ a ∧ a < 840 ∧ 0 ≤ b ∧ b < 1160 ∧ 0 ≤ g ∧ g < 1500)
    · refine le_trans (sum_le_sum fun A m => ?_) (F.2.2.2.2.2.2.2.2.2.2.1 e he).1
      --> A : ℕ;  m : A ∈ range 36  ⊢ Mc e A (bn (min (D A / 400) 51000)) ≤ Mc e A (bn 51000)
      have p := (by decide +kernel : ∀ A<36,4520≤PX A∧PX A≤12280∧4520≤PY A∧PY A≤18680∧4520≤PZ A∧PZ A≤25480) A (mem_range.1 m)
      --> p : 4520 ≤ PX A ∧ PX A ≤ 12280 ∧ 4520 ≤ PY A ∧ PY A ≤ 18680 ∧ 4520 ≤ PZ A ∧ PZ A ≤ 25480
      have q (t:ℤ) : 0≤t^2 ∧ (t≤ -4520∨4520≤t → 20400000≤t^2) := ⟨sq_nonneg _,by rintro (h|h) <;> nlinarith only [h]⟩
      have := q (20*a-PX A); have := q (20*b-PY A); have := q (20*g-PZ A); have := hD A
      --> this✝² : 0 ≤ (20 * a - ↑(PX A)) ^ 2 ∧ (20 * a - ↑(PX A) ≤ -4520 ∨ 4520 ≤ 20 * a - ↑(PX A) → 20400000 ≤ (20 * a - ↑(PX A)) ^ 2)
      --> this✝¹ : 0 ≤ (20 * b - ↑(PY A)) ^ 2 ∧ (20 * b - ↑(PY A) ≤ -4520 ∨ 4520 ≤ 20 * b - ↑(PY A) → 20400000 ≤ (20 * b - ↑(PY A)) ^ 2)
      --> this✝ : 0 ≤ (20 * g - ↑(PZ A)) ^ 2 ∧ (20 * g - ↑(PZ A) ≤ -4520 ∨ 4520 ≤ 20 * g - ↑(PZ A) → 20400000 ≤ (20 * g - ↑(PZ A)) ^ 2)
      --> this : ↑(D A) = (20 * a - ↑(PX A)) ^ 2 + (20 * b - ↑(PY A)) ^ 2 + (20 * g - ↑(PZ A)) ^ 2
      rw [min_eq_right (by omega)]
  have K (A) (m:A∈range 36) : pr e A (c A)≤(Mc e A (bn (min (D A/400) 51000)):ℝ)/1000000-100 := by
    obtain ⟨c1,c2,c3⟩ := h A
    --> c1 : c A ≤ nc;  c2 : rr (c A) < ‖x - RR A‖;  c3 : c A < nc → ‖x - RR A‖ ≤ rr (c A + 1)
    obtain ⟨p,q,r,s⟩ := F.2.2.2.2.2.2.2.2.2.1 (c A) (by omega)
    --> p : lo (c A) ≤ 51000;  q : lo (c A) = 0 ∨ √(400 * ↑(lo (c A))) + 17.4 ≤ 1000 * rr (c A)
    --> r : hi (c A) = 51000 ∨ c A < nc ∧ (1000 * rr (c A + 1) + 17.4) ^ 2 ≤ 400 * ↑(hi (c A))
    --> s : ∀ e < 2, ∀ A_1 < 36, ∀ d < hi (c A) + 1 - lo (c A), pr e A_1 (c A) ≤ ↑(Mc e A_1 (bn (lo (c A) + d))) / 1000000 - 100
    have n : ‖y-(1000:ℝ)•RR A‖^2=D A := by rw [nsq,hR]; simp [Fin.sum_univ_three,y,RR,Numerics.pos]; /-> ⊢ (20 * ↑a - 8800 - 1000 * ((↑(PX A) - 8800) / 1000)) ^ 2 + (20 * ↑b - 11300 - 1000 * ((↑(PY A) - 11300) / 1000)) ^ 2 + (20 * ↑g - 13800 - 1000 * ((↑(PZ A) - 13800) / 1000)) ^ 2 = (20 * ↑a - ↑(PX A)) ^ 2 + (20 * ↑b - ↑(PY A)) ^ 2 + (20 * ↑g - ↑(PZ A)) ^ 2 -/ ring
    have t := abs_norm_sub_norm_le (y-(1000:ℝ)•RR A) ((1000:ℝ)•x-(1000:ℝ)•RR A)
    --> t : |‖y - 1000 • RR A‖ - ‖1000 • x - 1000 • RR A‖| ≤ ‖y - 1000 • RR A - (1000 • x - 1000 • RR A)‖
    rw [sub_sub_sub_cancel_right,← smul_sub,norm_smul,Real.norm_ofNat] at t
    --> t : |‖y - 1000 • RR A‖ - 1000 * ‖x - RR A‖| ≤ ‖y - 1000 • x‖
    obtain ⟨t1,t2⟩ := abs_le.1 (t.trans near)
    --> t1 : -17.4 ≤ ‖y - 1000 • RR A‖ - 1000 * ‖x - RR A‖;  t2 : ‖y - 1000 • RR A‖ - 1000 * ‖x - RR A‖ ≤ 17.4
    have L : 400*lo (c A)≤D A := by
      rcases q with q|q
      --> q : lo (c A) = 0
      · omega
      --> q : √(400 * ↑(lo (c A))) + 17.4 ≤ 1000 * rr (c A)
      have := (sqrt_le_iff.1 (show √(400*(lo (c A):ℝ))≤‖y-(1000:ℝ)•RR A‖ by linarith)).2
      --> this : 400 * ↑(lo (c A)) ≤ ‖y - 1000 • RR A‖ ^ 2
      rw [n] at this; /-> this : 400 * ↑(lo (c A)) ≤ ↑(D A) -/ exact_mod_cast this
    have U : hi (c A)=51000∨D A≤400*hi (c A) := r.imp id fun r => by
      --> r : c A < nc ∧ (1000 * rr (c A + 1) + 17.4) ^ 2 ≤ 400 * ↑(hi (c A))  ⊢ D A ≤ 400 * hi (c A)
      have := (pow_le_pow_left₀ (norm_nonneg (y-(1000:ℝ)•RR A)) (by linarith [c3 r.1]) 2).trans r.2
      --> this : ‖y - 1000 • RR A‖ ^ 2 ≤ 400 * ↑(hi (c A))
      rw [n] at this; /-> this : ↑(D A) ≤ 400 * ↑(hi (c A)) -/ exact_mod_cast this
    have := s e he A (mem_range.1 m) (min (D A/400) 51000-lo (c A)) (by omega)
    --> this : pr e A (c A) ≤ ↑(Mc e A (bn (lo (c A) + (min (D A / 400) 51000 - lo (c A))))) / 1000000 - 100
    rwa [Nat.add_sub_cancel' (by omega)] at this
  refine (sum_le_sum K).trans ?_
  --> ⊢ ∑ i ∈ range 36, (↑(Mc e i (bn (min (D i / 400) 51000))) / 1000000 - 100) ≤ kap e
  rw [sum_sub_distrib,← sum_div,← Nat.cast_sum,sum_const,card_range,nsmul_eq_mul,kap,Nat.cast_ofNat]
  --> ⊢ ↑(∑ x ∈ range 36, Mc e x (bn (min (D x / 400) 51000))) / 1000000 - 36 * 100 ≤ ↑(Numerics.lim e) / 1000000 - 3600
  linarith only [(Nat.cast_le (α:=ℝ)).2 S]
lemma cw0 {j} (h:j<nj) : 0≤cw j := (mul_pos cp0 (sub_pos.2 (F.2.1.2 j h).1)).le
lemma WWb {A r i} (a:A<36) (h:Cell r i) : -(st (zz A) r*(1/r))-pr 1 A i≤WW A r := by
  have r0 := (rr0 F h.1).trans_lt h.2.1; have t0 := F.2.1.1
  --> r0 : 0 < r;  t0 : 0 < tt 0
  have h0 (v) : 0≤hh (tt 0) v := by unfold hh; /-> ⊢ 0 ≤ tt 0 / √(1 + v * tt 0 ^ 2) -/ positivity
  have q (k) (m:k∈range 4) := ((F.2.2.1 A a).2 k (mem_range.1 m)).1
  --> q : ∀ k ∈ range 4, 0 ≤ gq A k
  have L : (∑ j∈range nj,if i<cut A j then cw j*loc A j (rr (i+1)) else 0)≤∑ j∈range nj,cw j*(chi A j r*loc A j r) := sum_le_sum fun j m => by
    --> j : ℕ;  m : j ∈ range nj
    --> ⊢ (if i < cut A j then cw j * loc A j (rr (i + 1)) else 0) ≤ cw j * (chi A j r * loc A j r)
    rw [mem_range] at m; obtain ⟨c,_,p⟩ := F.2.2.2.1 A a j m
    --> m : j < nj;  c : cut A j ≤ nc;  left✝ : rr (cut A j) ≤ rad A
    --> p : ∀ k < 4, 0 ≤ lq A j k ∧ 0 ≤ lv A j k
    simp only [chi,cle F h c]; split_ifs
    --> h✝ : i < cut A j  ⊢ cw j * loc A j (rr (i + 1)) ≤ cw j * (1 * loc A j r)
    · rw [one_mul]; /-> ⊢ cw j * loc A j (rr (i + 1)) ≤ cw j * loc A j r -/ exact mul_le_mul_of_nonneg_left (sub_le_sub_right (sum_le_sum fun k m => mul_le_mul_of_nonneg_left (Kan _ _ (pow_le_pow_left₀ r0.le (h.2.2 (by omega)) 2)) (p k (mem_range.1 m)).1) _) (cw0 F m)
    --> h✝ : ¬i < cut A j  ⊢ 0 ≤ cw j * (0 * loc A j r)
    · simp
  unfold WW
  --> ⊢ -(st (zz A) r * (1 / r)) - pr 1 A i ≤ glob A r + ∑ j ∈ range nj, cw j * (chi A j r * loc A j r) - ↑(Z A) * (1 / r)
  rcases h.1.lt_or_eq with l|rfl
  --> l : i < nc
  · have u := h.2.2 l
    --> u : r ≤ rr (i + 1)
    have G : rr i*glob A (rr i)*(1/r)≤glob A r := by
      have e (r b:ℝ) : r*Ph b (r^2)=Ph (b*r) 1 := by unfold Ph; /-> ⊢ r * (cp * b * boys 0 (b * b * r ^ 2)) = cp * (b * r) * boys 0 (b * r * (b * r) * 1) -/ ring_nf
      rw [mul_one_div,div_le_iff₀' r0]; simp only [glob,mul_sum,mul_left_comm _ (gq A _),e]
      --> ⊢ ∑ x ∈ range 4, gq A x * Ph (hh (tt 0) (gv A x) * rr i) 1 ≤ ∑ x ∈ range 4, gq A x * Ph (hh (tt 0) (gv A x) * r) 1
      refine sum_le_sum fun k m => mul_le_mul_of_nonneg_left ?_ (q k m)
      --> k : ℕ;  m : k ∈ range 4  ⊢ Ph (hh (tt 0) (gv A k) * rr i) 1 ≤ Ph (hh (tt 0) (gv A k) * r) 1
      have o := mul_le_mul_of_nonneg_left h.2.1.le (h0 (gv A k))
      --> o : hh (tt 0) (gv A k) * rr i ≤ hh (tt 0) (gv A k) * r
      exact sub_nonneg.1 ((mul_nonneg (mul_nonneg cp0.le (sub_nonneg.2 o)) (Kp le_rfl _ _).le).trans (Phs (mul_nonneg (h0 _) (rr0 F h.1)) o zero_le_one))
    obtain ⟨b,c,_⟩ := F.2.2.2.2.2.1 A a i l
    --> b : ↑(Z A) - zz A i - rr i * glob A (rr i) ≤ vv A i * rr i
    --> c : ↑(Z A) - zz A i - rr i * glob A (rr i) ≤ vv A i * rr (i + 1);  right✝ : 0 ≤ pr 0 A i
    have : (Z A-zz A i-rr i*glob A (rr i))*(1/r)≤vv A i := by
      rw [mul_one_div,div_le_iff₀ r0]; /-> ⊢ ↑(Z A) - zz A i - rr i * glob A (rr i) ≤ vv A i * r -/ rcases le_total 0 (vv A i) with p|p <;> nlinarith only [p,b,c,u,h.2.1]
    rw [st1 F l ⟨h.2.1,u⟩]; unfold vv at this; /-> this : … ≤ (∑ j ∈ range nj, if i < cut A j then cw j * loc A j (rr (i + 1)) else 0) + pr 1 A i  ⊢ -(zz A i * (1 / r)) - pr 1 A i ≤ glob A r + ∑ j ∈ range nj, cw j * (chi A j r * loc A j r) - ↑(Z A) * (1 / r) -/ linarith
  --> h : Cell r nc;  L : (∑ j ∈ range nj, if nc < cut A j then cw j * loc A j (rr (nc + 1)) else 0) ≤ …
  --> ⊢ -(st (zz A) r * (1 / r)) - pr 1 A nc ≤ …
  · rw [sum_eq_zero fun j m => if_neg (F.2.2.2.1 A a j (mem_range.1 m)).1.not_gt] at L
    --> L : 0 ≤ ∑ j ∈ range nj, cw j * (chi A j r * loc A j r)
    have R0 : 0 < rr nc := (F.1.1.symm.trans_lt (F.1.2.2 0 F.1.2.1)).trans_le (rrm F F.1.2.1 le_rfl)
    have T {b r:ℝ} (p:0≤b) (q:0 < r) : 1/r-Ph b (r^2)=cp*∫ t in Set.Ioi b,KK t 0 (r^2) := by
      rw [← (Kinf q).2,Phi,← intervalIntegral.integral_Ioi_sub_Ioi (Kinf q).1 p]; /-> ⊢ (cp * ∫ (t : ℝ) in Set.Ioi 0, KK t 0 (r ^ 2)) - cp * (∫ (x : ℝ) in Set.Ioi 0, KK x 0 (r ^ 2) ∂volume - ∫ (x : ℝ) in Set.Ioi b, KK x 0 (r ^ 2) ∂volume) = … -/ ring
    have U {b:ℝ} (p:0≤b) : 1/r-Ph b (r^2)≤1/rr nc-Ph b (rr nc^2) := by
      rw [T p r0,T p R0]
      --> ⊢ cp * ∫ (t : ℝ) in Set.Ioi b, KK t 0 (r ^ 2) ≤ cp * ∫ (t : ℝ) in Set.Ioi b, KK t 0 (rr nc ^ 2)
      exact mul_le_mul_of_nonneg_left (integral_mono ((Kinf r0).1.mono_set (Set.Ioi_subset_Ioi p)) ((Kinf R0).1.mono_set (Set.Ioi_subset_Ioi p)) fun t => Kan _ _ (pow_le_pow_left₀ R0.le h.2.1.le 2)) cp0.le
    have := sum_le_sum fun k m => mul_le_mul_of_nonneg_left (U (h0 (gv A k))) (q k m)
    --> this : ∑ i ∈ range 4, gq A i * (1 / r - Ph (hh (tt 0) (gv A i)) (r ^ 2)) ≤ ∑ i ∈ range 4, gq A i * (1 / rr nc - Ph (hh (tt 0) (gv A i)) (rr nc ^ 2))
    simp only [mul_sub,sum_sub_distrib,← sum_mul,(F.2.2.1 A a).1] at this
    --> this : ↑(Z A) * (1 / r) - ∑ x ∈ range 4, gq A x * Ph (hh (tt 0) (gv A x)) (r ^ 2) ≤ ↑(Z A) * (1 / rr nc) - ∑ x ∈ range 4, gq A x * Ph (hh (tt 0) (gv A x)) (rr nc ^ 2)
    have z := (F.2.2.2.2.2.2.1 A a).2; rw [← mul_one_div] at z
    --> z : ↑(Z A) * (1 / rr nc) - glob A (rr nc) ≤ pr 1 A nc
    rw [st0 F _ _ h.2.1]; unfold glob at z ⊢; /-> z : ↑(Z A) * (1 / rr nc) - ∑ k ∈ range 4, gq A k * Ph (hh (tt 0) (gv A k)) (rr nc ^ 2) ≤ pr 1 A nc  ⊢ -(0 * (1 / r)) - pr 1 A nc ≤ ∑ k ∈ range 4, gq A k * Ph (hh (tt 0) (gv A k)) (r ^ 2) + … - ↑(Z A) * (1 / r) -/ linarith
lemma onee {x:Space} (h:∀ A,0<‖x-RR A‖) : ∑ A∈range 36,st (pr 0 A) ‖x-RR A‖≤1 ∧ -(∑ A∈range 36,st (zz A) ‖x-RR A‖*(1/‖x-RR A‖))-kap 1≤∑ A∈range 36,WW A ‖x-RR A‖ := by
  choose c hc using fun A => cell F (h A)
  --> c : ℕ → ℕ;  hc : ∀ (A : ℕ), Cell ‖x - RR A‖ (c A)
  constructor
  --> ⊢ ∑ A ∈ range 36, st (pr 0 A) ‖x - RR A‖ ≤ 1
  · refine le_trans (sum_le_sum fun A m => ?_) ((boxb F x c hc two_pos).trans ?_)
    --> A : ℕ;  m : A ∈ range 36  ⊢ st (pr 0 A) ‖x - RR A‖ ≤ pr 0 A (c A)
    · obtain ⟨a,b,d⟩ := hc A
      --> a : c A ≤ nc;  b : rr (c A) < ‖x - RR A‖;  d : c A < nc → ‖x - RR A‖ ≤ rr (c A + 1)
      rcases a.lt_or_eq with l|l
      --> l : c A < nc
      · rw [st1 F l ⟨b,d l⟩]
      --> l : c A = nc
      · rw [l] at b ⊢; /-> b : rr nc < ‖x - RR A‖  ⊢ st (pr 0 A) ‖x - RR A‖ ≤ pr 0 A nc -/ rw [st0 F _ _ b,(F.2.2.2.2.2.2.1 A (mem_range.1 m)).1]
    --> ⊢ kap 0 ≤ 1
    · have := (Nat.cast_le (α:=ℝ)).2 F.2.2.2.2.2.2.2.2.2.2.2.1.1; push_cast at this; unfold kap; /-> this : ↑(Numerics.lim 0) ≤ 3601000000  ⊢ ↑(Numerics.lim 0) / 1000000 - 3600 ≤ 1 -/ linarith
  --> ⊢ -∑ A ∈ range 36, st (zz A) ‖x - RR A‖ * (1 / ‖x - RR A‖) - kap 1 ≤ ∑ A ∈ range 36, WW A ‖x - RR A‖
  · have := sum_le_sum fun A m => WWb F (mem_range.1 m) (hc A)
    --> this : ∑ i ∈ range 36, (-(st (zz i) ‖x - RR i‖ * (1 / ‖x - RR i‖)) - pr 1 i (c i)) ≤ ∑ i ∈ range 36, WW i ‖x - RR i‖
    rw [sum_sub_distrib,sum_neg_distrib] at this; /-> this : -∑ x_1 ∈ range 36, st (zz x_1) ‖x - RR x_1‖ * (1 / ‖x - RR x_1‖) - ∑ x ∈ range 36, pr 1 x (c x) ≤ ∑ i ∈ range 36, WW i ‖x - RR i‖ -/ linarith [boxb F x c hc one_lt_two]
lemma pairb {x y:Space} (h:0<‖x-y‖) : Ph (tt 0) (‖x-y‖^2)+∑ A∈range 36,∑ j∈range nj,cw j*(chi A j ‖x-RR A‖*chi A j ‖y-RR A‖*KK (tt (j+1)) 0 (‖x-y‖^2))≤1/‖x-y‖ := by
  have t : 0≤tt nj := by
    rcases e:nj with _|j
    --> e : nj = 0  ⊢ 0 ≤ tt 0
    · exact F.2.1.1.le
    --> j : ℕ;  e : nj = j + 1  ⊢ 0 ≤ tt (j + 1)
    · have := F.2.1.2 j (by omega); /-> this : tt j < tt (j + 1) ∧ 0 < tt j -/ linarith [this.1,this.2]
  refine le_trans ?_ (Phle h t)
  --> ⊢ … ≤ Ph (tt nj) (‖x - y‖ ^ 2)
  rw [← le_sub_iff_add_le',← sum_range_sub (fun j => Ph (tt j) (‖x-y‖^2)),sum_comm]
  --> ⊢ ∑ y_1 ∈ range nj, ∑ x_1 ∈ range 36, cw y_1 * (chi x_1 y_1 ‖x - RR x_1‖ * chi x_1 y_1 ‖y - RR x_1‖ * KK (tt (y_1 + 1)) 0 (‖x - y‖ ^ 2)) ≤ ∑ i ∈ range nj, (Ph (tt (i + 1)) (‖x - y‖ ^ 2) - Ph (tt i) (‖x - y‖ ^ 2))
  refine sum_le_sum fun j m => ?_
  --> j : ℕ;  m : j ∈ range nj
  --> ⊢ ∑ x_1 ∈ range 36, cw j * (chi x_1 j ‖x - RR x_1‖ * chi x_1 j ‖y - RR x_1‖ * KK (tt (j + 1)) 0 (‖x - y‖ ^ 2)) ≤ Ph (tt (j + 1)) (‖x - y‖ ^ 2) - Ph (tt j) (‖x - y‖ ^ 2)
  rw [mem_range] at m; rw [← mul_sum,← sum_mul]
  --> m : j < nj
  --> ⊢ cw j * ((∑ i ∈ range 36, chi i j ‖x - RR i‖ * chi i j ‖y - RR i‖) * KK (tt (j + 1)) 0 (‖x - y‖ ^ 2)) ≤ …
  refine le_trans (mul_le_mul_of_nonneg_left (mul_le_of_le_one_left (Kp le_rfl _ _).le ?_) (cw0 F m)) (Phs (F.2.1.2 j m).2.le (F.2.1.2 j m).1.le (sq_nonneg _))
  --> ⊢ ∑ i ∈ range 36, chi i j ‖x - RR i‖ * chi i j ‖y - RR i‖ ≤ 1
  refine (sum_le_sum (g:=fun A => chi A j ‖x-RR A‖) fun A _ => by unfold chi; split_ifs <;> norm_num).trans ?_
  --> ⊢ ∑ i ∈ range 36, chi i j ‖x - RR i‖ ≤ 1
  simp only [chi,sum_boole,Nat.cast_le_one,card_le_one,mem_filter,mem_range]
  --> ⊢ ∀ (a : ℕ), a < 36 ∧ ‖x - RR a‖ ≤ rr (cut a j) → ∀ (b : ℕ), b < 36 ∧ ‖x - RR b‖ ≤ rr (cut b j) → a = b
  intro A a B b; refine (F.2.2.2.2.1 A a.1 B b.1).resolve_right fun k => ?_
  --> A : ℕ;  a : A < 36 ∧ ‖x - RR A‖ ≤ rr (cut A j);  B : ℕ;  b : B < 36 ∧ ‖x - RR B‖ ≤ rr (cut B j)
  --> k : rad A + rad B < √(dist2 A B)  ⊢ False
  rw [← RRd,sqrt_sq (norm_nonneg _)] at k
  --> k : rad A + rad B < ‖RR A - RR B‖
  linarith [a.2,b.2,(F.2.2.2.1 A a.1 j m).2.1,(F.2.2.2.1 B b.1 j m).2.1,norm_sub_le_norm_sub_add_norm_sub (RR A) x (RR B),norm_sub_rev x (RR A)]
lemma potb (x:Cf 148) (h:∀ i j,j≠i → 0<‖x i-x j‖) : NR-EC+∑ i,∑ A∈range 36,WW A ‖x i-RR A‖≤Mo.potential x := by
  have P := sum_le_sum (s:=univ) fun i _ => sum_le_sum (s:=Iio i) fun j m => pairb F (h i j (mem_Iio.1 m).ne)
  --> P : ∑ i, ∑ i_1 < i, (Ph (tt 0) (‖x i - x i_1‖ ^ 2) + ∑ A ∈ range 36, ∑ j ∈ range nj, cw j * (chi A j ‖x i - RR A‖ * chi A j ‖x i_1 - RR A‖ * KK (tt (j + 1)) 0 (‖x i - x i_1‖ ^ 2))) ≤ ∑ i, ∑ i_1 < i, 1 / ‖x i - x i_1‖
  have G := (Ppd F.2.1.1).ons x (fun _ => 1) (range 36×ˢrange 4) (fun p => gq p.1 p.2) (fun p => gv p.1 p.2) (fun p => RR p.1) fun p m => by
    --> p : ℕ × ℕ;  m : p ∈ range 36 ×ˢ range 4  ⊢ 0 ≤ gv p.1 p.2
    simp only [mem_product,mem_range] at m; /-> m : p.1 < 36 ∧ p.2 < 4 -/ exact ((F.2.2.1 _ m.1).2 _ m.2).2
  --> G : ∑ i, 1 * (∑ k ∈ range 36 ×ˢ range 4, gq k.1 k.2 * Ph (hh (tt 0) (gv k.1 k.2)) (‖x i - RR k.1‖ ^ 2) - 1 * (Ph (hh (tt 0) 0) 0 / 2)) - (∑ k ∈ range 36 ×ˢ range 4, ∑ m ∈ range 36 ×ˢ range 4, gq k.1 k.2 * gq m.1 m.2 * Ph (hh (tt 0) (gv k.1 k.2 + gv m.1 m.2)) (‖RR k.1 - RR m.1‖ ^ 2)) / 2 ≤ ∑ i, ∑ j < i, 1 * 1 * Ph (hh (tt 0) 0) (‖x i - x j‖ ^ 2)
  have L (A) (a:A∈range 36) (j) (m:j∈range nj) : ∑ i,chi A j ‖x i-RR A‖*loc A j ‖x i-RR A‖-DL A j/2≤∑ i,∑ k∈Iio i,chi A j ‖x i-RR A‖*chi A j ‖x k-RR A‖*KK (tt (j+1)) 0 (‖x i-x k‖^2) := by
    rw [mem_range] at a m
    --> a : A < 36;  m : j < nj
    refine le_trans (le_of_eq ?_) ((Kpd ((F.2.1.2 j m).2.trans (F.2.1.2 j m).1)).ons x (fun i => chi A j ‖x i-RR A‖) (range 4) (lq A j) (lv A j) (fun _ => RR A) fun k n => ((F.2.2.2.1 A a j m).2.2 k (mem_range.1 n)).2)
    --> ⊢ … = ∑ i, chi A j ‖x i - RR A‖ * (∑ k ∈ range 4, lq A j k * KK (tt (j + 1)) (lv A j k) (‖x i - RR A‖ ^ 2) - chi A j ‖x i - RR A‖ * (KK (tt (j + 1)) 0 0 / 2)) - (∑ k ∈ range 4, ∑ m ∈ range 4, lq A j k * lq A j m * KK (tt (j + 1)) (lv A j k + lv A j m) (‖RR A - RR A‖ ^ 2)) / 2
    refine congrArg₂ _ (sum_congr rfl fun i _ => ?_) (by simp [DL])
    --> i : Fin 148;  x✝ : i ∈ univ
    --> ⊢ chi A j ‖x i - RR A‖ * loc A j ‖x i - RR A‖ = chi A j ‖x i - RR A‖ * (∑ k ∈ range 4, lq A j k * KK (tt (j + 1)) (lv A j k) (‖x i - RR A‖ ^ 2) - chi A j ‖x i - RR A‖ * (KK (tt (j + 1)) 0 0 / 2))
    unfold chi; /-> ⊢ (if ‖x i - RR A‖ ≤ rr (cut A j) then 1 else 0) * loc A j ‖x i - RR A‖ = (if ‖x i - RR A‖ ≤ rr (cut A j) then 1 else 0) * (… - (if ‖x i - RR A‖ ≤ rr (cut A j) then 1 else 0) * (KK (tt (j + 1)) 0 0 / 2)) -/ split_ifs <;> simp [loc,K0]
  have M := sum_le_sum fun A a => sum_le_sum fun j m => mul_le_mul_of_nonneg_left (L A a j m) (cw0 F (mem_range.1 m))
  --> M : ∑ i ∈ range 36, ∑ i_1 ∈ range nj, cw i_1 * (∑ i_2, chi i i_1 ‖x i_2 - RR i‖ * loc i i_1 ‖x i_2 - RR i‖ - DL i i_1 / 2) ≤ ∑ i ∈ range 36, ∑ i_1 ∈ range nj, cw i_1 * ∑ i_2, ∑ k < i_2, chi i i_1 ‖x i_2 - RR i‖ * chi i i_1 ‖x k - RR i‖ * KK (tt (i_1 + 1)) 0 (‖x i_2 - x k‖ ^ 2)
  have sw (s:Finset (Fin 148)) (n) (f:Fin 148→ℕ→ℝ) : ∑ i∈s,∑ A∈range n,f i A=∑ A∈range n,∑ i∈s,f i A := sum_comm
  have z : hh (tt 0) 0=tt 0 := by simp [hh]
  simp only [potE,EC,DG,WW,glob,one_mul,z,RRd,sum_product,mul_sub,mul_sum,sum_add_distrib,sum_sub_distrib,sw,sum_const,card_univ,Fintype.card_fin,nsmul_eq_mul,Nat.cast_ofNat] at P G M ⊢
  --> P : ∑ x_1, ∑ x_2 < x_1, Ph (tt 0) (‖x x_1 - x x_2‖ ^ 2) + ∑ x_1 ∈ range 36, ∑ A ∈ range nj, ∑ i, ∑ i_1 < i, cw A * (chi x_1 A ‖x i - RR x_1‖ * chi x_1 A ‖x i_1 - RR x_1‖ * KK (tt (A + 1)) 0 (‖x i - x i_1‖ ^ 2)) ≤ ∑ i, ∑ i_1 < i, 1 / ‖x i - x i_1‖
  --> G : ∑ x_1 ∈ range 36, ∑ A ∈ range 4, ∑ i, gq x_1 A * Ph (hh (tt 0) (gv x_1 A)) (‖x i - RR x_1‖ ^ 2) - 148 * (Ph (tt 0) 0 / 2) - (∑ x ∈ range 36, ∑ x_1 ∈ range 4, ∑ x_2 ∈ range 36, ∑ x_3 ∈ range 4, gq x x_1 * gq x_2 x_3 * Ph (hh (tt 0) (gv x x_1 + gv x_2 x_3)) (dist2 x x_2)) / 2 ≤ ∑ x_1, ∑ x_2 < x_1, Ph (tt 0) (‖x x_1 - x x_2‖ ^ 2)
  --> M : ∑ x_1 ∈ range 36, ∑ x_2 ∈ range nj, ∑ i, cw x_2 * (chi x_1 x_2 ‖x i - RR x_1‖ * loc x_1 x_2 ‖x i - RR x_1‖) - ∑ x ∈ range 36, ∑ x_1 ∈ range nj, cw x_1 * (DL x x_1 / 2) ≤ ∑ x_1 ∈ range 36, ∑ x_2 ∈ range nj, ∑ x_3, ∑ i < x_3, cw x_2 * (chi x_1 x_2 ‖x x_3 - RR x_1‖ * chi x_1 x_2 ‖x i - RR x_1‖ * KK (tt (x_2 + 1)) 0 (‖x x_3 - x i‖ ^ 2))
  --> ⊢ (long)
  linarith only [P,G,M]
lemma atomN {n up A} (a:A<36) {p:Cf (n+1)→ℝ} (h:ContDiff ℝ 1 p) (s:HasCompactSupport p) (P:Pauli up p) (N:∫ x,p x^2=1) : ∃ e,HI (fun x => ∑ i,(st (pr 0 A) ‖x i-RR A‖*(∑ k,dp p i k x^2/2)-st (zz A) ‖x i-RR A‖*(1/‖x i-RR A‖*p x^2))) e ∧ -(2*∑ m∈range 4,∑ k∈range 3,nrm A (min m 1) k)≤e := by
  have c := h.continuous
  --> c : Continuous p
  have dc (i k) : Continuous (dp p i k) := (h.continuous_fderiv one_ne_zero).clm_apply continuous_const
  have I (i) : Integrable fun x:Cf (n+1) => st (pr 0 A) ‖x i-RR A‖*(∑ k,dp p i k x^2/2)-st (zz A) ‖x i-RR A‖*(1/‖x i-RR A‖*p x^2) :=
    (((stB _).comp (by fun_prop)).int (integrable_finset_sum _ fun k _ => (((dc i k).pow 2).integrable_of_hasCompactSupport (sqs (s.fderiv_apply ℝ _))).div_const 2)).sub (((stB _).comp (by fun_prop)).int (nucI (c.pow 2) (sqs s) _ _))
  let f (m:Fin 4) (k) := FF (st (ff A (min m.1 1) k)) m
  have fn (m k) : Nice (f m k) := FFn (stB _) (st0 F _) m
  have Q (m k) := pauli c s P N (F:=fun z => f m k (z-RR A)) ⟨(fn m k).1.comp (by fun_prop),(fn m k).2.comp_sub_right _⟩
  --> Q : ∀ (m : Fin 4) (k : ℕ), (∀ (i : Fin (n + 1)), Integrable (fun y => (∫ (z : Space), f m k (z - RR A) * p (ins i z y)) ^ 2) volume) ∧ ∑ i, ∫ (y : Cf n), (∫ (z : Space), f m k (z - RR A) * p (ins i z y)) ^ 2 ≤ 2 * ∫ (z : Space), f m k (z - RR A) * f m k (z - RR A)
  have nf (m k) : ∫ z,f m k (z-RR A)*f m k (z-RR A)=nrm A (min m.1 1) k := (integral_sub_right_eq_self (fun z => f m k z*f m k z) _).trans ((FF2 (stB _) (st0 F _) m).trans (nrmE F _ _ _))
  refine ⟨_,HI.sum univ fun i _ => hI (I i),?_⟩
  --> ⊢ … ≤ ∑ i, ∫ (x : Cf (n + 1)), st (pr 0 A) ‖x i - RR A‖ * ∑ k, dp p i k x ^ 2 / 2 - st (zz A) ‖x i - RR A‖ * (1 / ‖x i - RR A‖ * p x ^ 2)
  have K (i) := ((slic i (I i)).add (HI.sum univ fun m _ => HI.sum (range 3) fun k _ => hI ((Q m k).1 i))).nn fun y => by
    --> i : Fin (n + 1);  y : Cf n
    --> ⊢ 0 ≤ (∫ (z : Space), st (pr 0 A) ‖ins i z y i - RR A‖ * ∑ k, dp p i k (ins i z y) ^ 2 / 2 - st (zz A) ‖ins i z y i - RR A‖ * (1 / ‖ins i z y i - RR A‖ * p (ins i z y) ^ 2)) + ∑ i_1, ∑ i_2 ∈ range 3, (∫ (z : Space), f i_1 i_2 (z - RR A) * p (ins i z y)) ^ 2
    let v (z) := p (update (ins i 0 y) i z)
    let u (z) := v (z+RR A)
    have cv : ContDiff ℝ 1 v := h.comp (contDiff_update 1 _ i)
    have cu : ContDiff ℝ 1 u := cv.comp (by fun_prop)
    have su : HasCompactSupport u := (upds s _ i).comp_homeomorph (Homeomorph.addRight (RR A))
    have nu : Nice u := ⟨⟨cu.continuous.measurable,cu.continuous.bounded_above_of_compact_support su⟩,cu.continuous.integrable_of_hasCompactSupport su⟩
    have du := cu.continuous_fderiv one_ne_zero
    --> du : Continuous (fderiv ℝ u)
    have ig : Integrable (gs u) := integrable_finset_sum _ fun k _ => Continuous.integrable_of_hasCompactSupport (by fun_prop) ((su.fderiv_apply ℝ (ee k)).comp_left (g:=fun t:ℝ => t^2/2) (by simp))
    have := atomI (f:=fun l k => st (ff A l k)) (stB _) (stB (zz A)) (fun _ _ => stB _) (wnn F a) (st0 F _) (st0 F _) (fun _ _ => st0 F _) (fun k l r => sum_eq_zero fun i m => by simp [F.2.2.2.2.2.2.2.2.2.2.2.2.2.2.1 A a k l i (mem_range.1 m)]) (fun l hl => radial F a hl) cu nu.2
      ((((stB _).comp measurable_norm).int ig).sub (((stB _).comp measurable_norm).int (((nu.mul nu).ci 0).congr (.of_forall fun z => by simp only [sub_zero]; /-> z : Space  ⊢ u z * u z * (1 / ‖z‖) = 1 / ‖z‖ * u z ^ 2 -/ ring))))
    --> this : 0 ≤ (∫ (x : Space), st (pr 0 A) ‖x‖ * gs u x - st (zz A) ‖x‖ * (1 / ‖x‖ * u x ^ 2)) + ∑ m, ∑ k ∈ range 3, (∫ (x : Space), FF (st (ff A (min (↑m) 1) k)) m x * u x) ^ 2
    have g (z) : gs u z=∑ k,dp p i k (ins i (z+RR A) y)^2/2 := sum_congr rfl fun k _ => by
      --> z : Space;  k : Fin 3;  x✝ : k ∈ univ
      --> ⊢ (fderiv ℝ u z) (ee k) ^ 2 / 2 = dp p i k (ins i (z + RR A) y) ^ 2 / 2
      rw [fderiv_comp_add_right (f:=v),dpU (h.differentiable one_ne_zero),insU]
    refine this.trans_eq (congrArg₂ _ ?_ (sum_congr rfl fun m _ => sum_congr rfl fun k _ => congrArg (·^2) ?_)) <;>
    · refine Eq.trans ?_ (integral_add_right_eq_self _ (RR A)); simp only [g,ins1,add_sub_cancel_right]; simp only [u,v,insU,f]
  --> K : ∀ (i : Fin (n + 1)), 0 ≤ (∫ (x : Cf (n + 1)), st (pr 0 A) ‖x i - RR A‖ * ∑ k, dp p i k x ^ 2 / 2 - st (zz A) ‖x i - RR A‖ * (1 / ‖x i - RR A‖ * p x ^ 2)) + ∑ i_1, ∑ i_2 ∈ range 3, ∫ (x : Cf n), (∫ (z : Space), f i_1 i_2 (z - RR A) * p (ins i z x)) ^ 2
  have K' := sum_nonneg (s:=univ) fun i _ => K i
  --> K' : 0 ≤ ∑ i, ((∫ (x : Cf (n + 1)), st (pr 0 A) ‖x i - RR A‖ * ∑ k, dp p i k x ^ 2 / 2 - st (zz A) ‖x i - RR A‖ * (1 / ‖x i - RR A‖ * p x ^ 2)) + ∑ i_1, ∑ i_2 ∈ range 3, ∫ (x : Cf n), (∫ (z : Space), f i_1 i_2 (z - RR A) * p (ins i z x)) ^ 2)
  have Q' := sum_le_sum (s:=univ) fun m _ => sum_le_sum (s:=range 3) fun k _ => (Q m k).2
  --> Q' : ∑ i, ∑ i_1 ∈ range 3, ∑ i_2, ∫ (y : Cf n), (∫ (z : Space), f i i_1 (z - RR A) * p (ins i_2 z y)) ^ 2 ≤ ∑ i, ∑ i_1 ∈ range 3, 2 * ∫ (z : Space), f i i_1 (z - RR A) * f i i_1 (z - RR A)
  simp only [nf,← mul_sum,sum_comm (s:=range 3) (t:=univ)] at Q'
  --> Q' : ∑ x, ∑ y, ∑ x_1 ∈ range 3, ∫ (y_1 : Cf n), (∫ (z : Space), f x x_1 (z - RR A) * p (ins y z y_1)) ^ 2 ≤ 2 * ∑ i, ∑ i_1 ∈ range 3, nrm A (min (↑i) 1) i_1
  rw [sum_comm] at Q'; rw [sum_add_distrib] at K'; rw [sum_range]; /-> K' : 0 ≤ (∑ x, ∫ (x_1 : Cf (n + 1)), st (pr 0 A) ‖x_1 x - RR A‖ * ∑ k, dp p x k x_1 ^ 2 / 2 - st (zz A) ‖x_1 x - RR A‖ * (1 / ‖x_1 x - RR A‖ * p x_1 ^ 2)) + ∑ x, ∑ i, ∑ i_1 ∈ range 3, ∫ (x_1 : Cf n), (∫ (z : Space), f i i_1 (z - RR A) * p (ins x z x_1)) ^ 2;  Q' : ∑ y, ∑ x, … ≤ …  ⊢ -(2 * ∑ i, ∑ k ∈ range 3, nrm A (min (↑i) 1) k) ≤ … -/ linarith only [K',Q']
omit F in
lemma aed {n} {i j:Fin n} (ne:j≠i) : ∀ᵐ x:Cf n,0<‖x i-x j‖ := by
  have := Measure.addHaar_submodule (volume:Measure (Cf n)) (LinearMap.eqLocus (LinearMap.proj i : Cf n→ₗ[ℝ]Space) (LinearMap.proj j)) (fun h => by
    --> h : (LinearMap.proj i).eqLocus (LinearMap.proj j) = ⊤  ⊢ False
    have := Submodule.eq_top_iff'.1 h (Pi.single i (ee 0)); /-> this : Pi.single i (ee 0) ∈ (LinearMap.proj i).eqLocus (LinearMap.proj j) -/ simp [ne,ee] at this)
  --> this : volume ↑((LinearMap.proj i).eqLocus (LinearMap.proj j)) = 0
  filter_upwards [measure_eq_zero_iff_ae_notMem.1 this] with x h using norm_pos_iff.2 (sub_ne_zero.2 h)
lemma lower {p} (h:Mo.IsState p) : NR-EC-148*kap 1-2*TR≤Mo.energy p := by
  obtain ⟨h,s,P,N⟩ := h
  --> h : ContDiff ℝ (↑⊤) p;  s : HasCompactSupport p;  P : Mo.Allowed p
  --> N : ∫ (x : Fin 148 → Space), p x ^ 2 = 1
  have c := h.continuous.pow 2
  --> c : Continuous (p ^ 2)
  choose! e he b using fun A (a:A∈range 36) => atomN F (mem_range.1 a) (h.of_le (by simp)) s P N
  --> e : ℕ → ℝ
  --> he : ∀ A ∈ range 36, HI (fun x => ∑ i, (st (pr 0 A) ‖x i - RR A‖ * ∑ k, dp p i k x ^ 2 / 2 - st (zz A) ‖x i - RR A‖ * (1 / ‖x i - RR A‖ * p x ^ 2))) (e A)
  --> b : ∀ A ∈ range 36, -(2 * ∑ m ∈ range 4, ∑ k ∈ range 3, nrm A (min m 1) k) ≤ e A
  have n := HI.mk (integrable_of_integral_eq_one N) N
  --> n : HI (fun x => p x ^ 2) 1
  have dc (i k) : Continuous (dp p i k) := (h.continuous_fderiv (by simp)).clm_apply continuous_const
  have I : Integrable fun x => kinetic Mo.mass p x+Mo.potential x*p x^2 := by
    simp only [kinE,potE,add_mul,sub_mul,sum_mul,mul_assoc]
    --> ⊢ Integrable (fun x => ∑ i, ∑ k, dp p i k x ^ 2 / 2 + (∑ x_1, ∑ i < x_1, 1 / ‖x x_1 - x i‖ * p x ^ 2 - ∑ x_1 ∈ range 36, ↑(Z x_1) * ∑ i, 1 / ‖x i - RR x_1‖ * p x ^ 2 + NR * p x ^ 2)) volume
    exact (integrable_finset_sum _ fun i _ => integrable_finset_sum _ fun k _ => (((dc i k).pow 2).integrable_of_hasCompactSupport (sqs (s.fderiv_apply ℝ _))).div_const 2).add (((integrable_finset_sum _ fun i _ => integrable_finset_sum _ fun j m => repI c (sqs s) (mem_Iio.1 m).ne).sub (integrable_finset_sum _ fun A _ => (integrable_finset_sum _ fun i _ => nucI c (sqs s) i _).const_mul _)).add (n.i.const_mul _))
  have := ((HI.sum _ he).add (n.mul (NR-EC-148*kap 1))).le (b:=Mo.energy p) (hI I) (by
    --> ⊢ ∀ᵐ (x : Cf (147 + 1)), ∑ i ∈ range 36, ∑ i_1, (st (pr 0 i) ‖x i_1 - RR i‖ * ∑ k, dp p i_1 k x ^ 2 / 2 - st (zz i) ‖x i_1 - RR i‖ * (1 / ‖x i_1 - RR i‖ * p x ^ 2)) + (NR - EC - 148 * kap 1) * p x ^ 2 ≤ kinetic Mo.mass p x + Mo.potential x * p x ^ 2
    have a : ∀ᵐ x:Cf 148,∀ i A,0<‖x i-RR A‖ := ae_all_iff.2 fun i => ae_all_iff.2 fun A => (Measure.tendsto_eval_ae_ae (μ:=fun _:Fin 148 => (volume:Measure Space)) (i:=i)).eventually (aene (RR A))
    have d : ∀ᵐ x:Cf 148,∀ i j,j≠i → 0<‖x i-x j‖ := ae_all_iff.2 fun i => ae_all_iff.2 fun j => ae_all_iff.2 aed
    filter_upwards [a,d] with x a d
    --> x : Cf (147 + 1);  a : ∀ (i : Fin 148) (A : ℕ), 0 < ‖x i - RR A‖
    --> d : ∀ (i j : Fin 148), j ≠ i → 0 < ‖x i - x j‖
    have w := sum_le_sum (s:=univ) fun i _ => (onee F (a i)).2
    --> w : ∑ i, (-∑ A ∈ range 36, st (zz A) ‖x i - RR A‖ * (1 / ‖x i - RR A‖) - kap 1) ≤ ∑ i, ∑ A ∈ range 36, WW A ‖x i - RR A‖
    have k := sum_le_sum (s:=univ) fun i _ => mul_le_of_le_one_left (show 0≤∑ k,dp p i k x^2/2 by positivity) (onee F (a i)).1
    --> k : ∑ i, (∑ A ∈ range 36, st (pr 0 A) ‖x i - RR A‖) * ∑ k, dp p i k x ^ 2 / 2 ≤ ∑ i, ∑ k, dp p i k x ^ 2 / 2
    have v := mul_le_mul_of_nonneg_right ((add_le_add le_rfl w).trans (potb F x d)) (sq_nonneg (p x))
    --> v : (NR - EC + ∑ i, (-∑ A ∈ range 36, st (zz A) ‖x i - RR A‖ * (1 / ‖x i - RR A‖) - kap 1)) * p x ^ 2 ≤ Mo.potential x * p x ^ 2
    rw [sum_comm,kinE]
    --> ⊢ ∑ y, ∑ x_1 ∈ range 36, (st (pr 0 x_1) ‖x y - RR x_1‖ * ∑ k, dp p y k x ^ 2 / 2 - st (zz x_1) ‖x y - RR x_1‖ * (1 / ‖x y - RR x_1‖ * p x ^ 2)) + (NR - EC - 148 * kap 1) * p x ^ 2 ≤ ∑ i, ∑ k, dp p i k x ^ 2 / 2 + Mo.potential x * p x ^ 2
    simp only [sum_sub_distrib,sum_neg_distrib,← mul_assoc,← sum_mul,sum_const,card_univ,Fintype.card_fin,nsmul_eq_mul,Nat.cast_ofNat] at v ⊢
    --> v : (NR - EC + (-∑ x_1, ∑ A ∈ range 36, st (zz A) ‖x x_1 - RR A‖ * (1 / ‖x x_1 - RR A‖) - 148 * kap 1)) * p x ^ 2 ≤ Mo.potential x * p x ^ 2
    --> ⊢ ∑ x_1, (∑ i ∈ range 36, st (pr 0 i) ‖x x_1 - RR i‖) * ∑ k, dp p x_1 k x ^ 2 / 2 - (∑ i, ∑ i_1 ∈ range 36, st (zz i_1) ‖x i - RR i_1‖ * (1 / ‖x i - RR i_1‖)) * p x ^ 2 + (NR - EC - 148 * kap 1) * p x ^ 2 ≤ …
    linarith only [v,k])
  --> this : ∑ i ∈ range 36, e i + (NR - EC - 148 * kap 1) * 1 ≤ Mo.energy p
  have B := sum_le_sum b; rw [sum_neg_distrib,← mul_sum] at B
  --> B : -(2 * ∑ i ∈ range 36, ∑ m ∈ range 4, ∑ k ∈ range 3, nrm i (min m 1) k) ≤ ∑ i ∈ range 36, e i
  unfold TR; /-> ⊢ NR - EC - 148 * kap 1 - 2 * ∑ A ∈ range 36, ∑ m ∈ range 4, ∑ k ∈ range 3, nrm A (min m 1) k ≤ Mo.energy p -/ linarith only [this,B]
end
noncomputable section
open MeasureTheory Numerics Finset Real Equiv
section
variable {n:ℕ}
def Gp (n:ℕ) : Finset (Perm (Fin n)) := univ.filter fun σ => ∀ k,(σ k).1<74 ↔ k.1<74
lemma mG {σ} : σ∈Gp n ↔ ∀ k,(σ k).1<74 ↔ k.1<74 := by simp [Gp]
attribute [irreducible] Gp
lemma Gs {σ} {i j:Fin n} (h:σ∈Gp n) : σ*swap i j∈Gp n ↔ (i.1<74 ↔ j.1<74) := by
  rw [mG] at *; simp only [Perm.mul_apply,h]
  --> h : ∀ (k : Fin n), ↑(σ k) < 74 ↔ ↑k < 74
  --> ⊢ (∀ (k : Fin n), ↑((swap i j) k) < 74 ↔ ↑k < 74) ↔ (↑i < 74 ↔ ↑j < 74)
  exact ⟨fun k => by simpa using k j,fun s k => by rw [swap_apply_def]; /-> s : ↑i < 74 ↔ ↑j < 74;  k : Fin n  ⊢ ↑(if k = i then j else if k = j then i else k) < 74 ↔ ↑k < 74 -/ grind⟩
def ep (σ:Perm (Fin n)) : ℝ := (Perm.sign σ:ℤ)
lemma ep2 (σ:Perm (Fin n)) : ep σ*ep σ=1 := by rcases Int.units_eq_one_or (Perm.sign σ) with h|h <;> simp [ep,h]
lemma eps (σ) {i j:Fin n} (h:i≠j) : ep (σ*swap i j)= -ep σ := by simp [ep,h]
def sl (f:Fin n→Space→ℝ) (x:Cf n) := ∑ σ∈Gp n,ep σ*∏ k,f (σ k) (x k)
def sl1 (f g:Fin n→Space→ℝ) (i) (x:Cf n) := ∑ σ∈Gp n,ep σ*(g (σ i) (x i)*∏ k∈univ.erase i,f (σ k) (x k))
lemma slw (f:Fin n→Space→ℝ) (w:Space→ℝ) (i x) : sl1 f (fun a z => w z*f a z) i x=w (x i)*sl f x := by
  rw [sl,mul_sum]; refine sum_congr rfl fun σ _ => ?_; rw [← mul_prod_erase _ _ (mem_univ i)]; /-> σ : Perm (Fin n);  x✝ : σ ∈ Gp n  ⊢ ep σ * ((fun a z => w z * f a z) (σ i) (x i) * ∏ k ∈ univ.erase i, f (σ k) (x k)) = w (x i) * (ep σ * (f (σ i) (x i) * ∏ x_1 ∈ univ.erase i, f (σ x_1) (x x_1))) -/ ring
lemma sls (f:Fin n→Space→ℝ) (i x) : sl1 f f i x=sl f x := by simpa using slw f (fun _ => 1) i x
lemma slP (f:Fin n→Space→ℝ) : Pauli 74 (sl f) := by
  intro i j ne s x
  rw [sl,sl,← sum_neg_distrib]
  refine sum_nbij' (·*swap i j) (·*swap i j) (fun _ h => (Gs h).2 s) (fun _ h => (Gs h).2 s) (by simp) (by simp) fun σ _ => ?_
  rw [eps σ ne,← Equiv.prod_comp (swap i j)]; simp
lemma slD {f:Fin n→Space→ℝ} (h:∀ a,Differentiable ℝ (f a)) (i k x) : dp (sl f) i k x=sl1 f (fun a z => fderiv ℝ (f a) z (ee k)) i x := by
  have d (a j) : HasFDerivAt (fun x:Cf n => f a (x j)) _ x := (h a (x j)).hasFDerivAt.comp x (hasFDerivAt_apply (𝕜:=ℝ) j x)
  --> d : ∀ (a j : Fin n), HasFDerivAt (fun x => f a (x j)) (fderiv ℝ (f a) (x j) ∘SL ContinuousLinearMap.proj j) x
  have : HasFDerivAt (sl f) _ x := HasFDerivAt.fun_sum (u:=Gp n) fun σ _ => (HasFDerivAt.finset_prod (u:=univ) fun j _ => d (σ j) j).const_mul (ep σ)
  --> this : HasFDerivAt (sl f) (∑ i ∈ Gp n, ep i • ∑ i_1, (∏ j ∈ univ.erase i_1, f (i j) (x j)) • fderiv ℝ (f (i i_1)) (x i_1) ∘SL ContinuousLinearMap.proj i_1) x
  rw [dp,this.fderiv,ContinuousLinearMap.sum_apply]; refine sum_congr rfl fun σ _ => ?_
  --> σ : Perm (Fin n);  x✝ : σ ∈ Gp n
  --> ⊢ (ep σ • ∑ i, (∏ j ∈ univ.erase i, f (σ j) (x j)) • fderiv ℝ (f (σ i)) (x i) ∘SL ContinuousLinearMap.proj i) (Pi.single i (ee k)) = ep σ * (… (σ i) (x i) * ∏ k ∈ univ.erase i, f (σ k) (x k))
  rw [ContinuousLinearMap.smul_apply,ContinuousLinearMap.sum_apply,Fintype.sum_eq_single i (fun j e => by simp [e])]; /-> ⊢ ep σ • ((∏ j ∈ univ.erase i, f (σ j) (x j)) • …) (Pi.single i (ee k)) = … -/ simp [mul_comm]
def ON (f:Fin n→Space→ℝ) := (∀ a,Nice (f a)) ∧ ∀ a b,(a.1<74 ↔ b.1<74) → ∫ z,f a z*f b z=if a=b then 1 else 0
lemma ON.pr {f:Fin n→Space→ℝ} (o:ON f) {σ τ} (s:σ∈Gp n) (t:τ∈Gp n) (S:Finset (Fin n)) : ∏ k∈S,∫ z,f (σ k) z*f (τ k) z=if ∀ k∈S,σ k=τ k then 1 else 0 := by
  rw [prod_congr rfl fun k _ => o.2 _ _ ((mG.1 s k).trans (mG.1 t k).symm),prod_boole]; /-> ⊢ (if ∀ i ∈ S, σ i = τ i then 1 else 0) = if ∀ k ∈ S, σ k = τ k then 1 else 0 -/ congr
lemma pex {σ τ:Perm (Fin n)} {i j} (h:∀ k,k≠j → k≠i → σ k=τ k) : τ=σ∨τ=σ*swap i j := …  -- left out, as it's proved elsewhere
lemma ON.one {f g h:Fin n→Space→ℝ} (o:ON f) {m:Fin n→Fin n→ℝ} (H:∀ a b,HI (fun z => g a z*h b z) (m a b)) (i) : HI (fun x => sl1 f g i x*sl1 f h i x) (∑ σ∈Gp n,m (σ i) (σ i)) := by
  refine (HI.sum (Gp n) fun σ _ => HI.sum (Gp n) fun τ _ => (one_b (fun k => ((o.1 (σ k)).mul (o.1 (τ k))).2) i (H (σ i) (τ i))).mul (ep σ*ep τ)).cg (fun x => ?_) (sum_congr rfl fun σ s => ?_)
  --> x : Cf n
  --> ⊢ ∑ i_1 ∈ Gp n, ∑ i_2 ∈ Gp n, ep i_1 * ep i_2 * (g (i_1 i) (x i) * h (i_2 i) (x i) * ∏ k ∈ univ.erase i, f (i_1 k) (x k) * f (i_2 k) (x k)) = sl1 f g i x * sl1 f h i x
  · rw [sl1,sl1,sum_mul_sum]; refine sum_congr rfl fun σ _ => sum_congr rfl fun τ _ => ?_; rw [prod_mul_distrib]; /-> σ : Perm (Fin n);  x✝¹ : σ ∈ Gp n;  τ : Perm (Fin n);  x✝ : τ ∈ Gp n  ⊢ ep σ * ep τ * (g (σ i) (x i) * h (τ i) (x i) * ((∏ x_1 ∈ univ.erase i, f (σ x_1) (x x_1)) * ∏ x_1 ∈ univ.erase i, f (τ x_1) (x x_1))) = ep σ * (g (σ i) (x i) * ∏ k ∈ univ.erase i, f (σ k) (x k)) * (ep τ * (h (τ i) (x i) * ∏ k ∈ univ.erase i, f (τ k) (x k))) -/ ring
  --> σ : Perm (Fin n);  s : σ ∈ Gp n
  --> ⊢ ∑ i_1 ∈ Gp n, ep σ * ep i_1 * (m (σ i) (i_1 i) * ∏ k ∈ univ.erase i, ∫ (z : Space), f (σ k) z * f (i_1 k) z) = m (σ i) (σ i)
  · rw [sum_eq_single_of_mem σ s,o.pr s s]; /-> ⊢ ep σ * ep σ * (m (σ i) (σ i) * if ∀ k ∈ univ.erase i, σ k = σ k then 1 else 0) = m (σ i) (σ i) -/ simp [ep2]
    --> ⊢ ∀ b ∈ Gp n, b ≠ σ → ep σ * ep b * (m (σ i) (b i) * ∏ k ∈ univ.erase i, ∫ (z : Space), f (σ k) z * f (b k) z) = 0
    intro τ t ne; rw [o.pr s t,if_neg]; /-> τ : Perm (Fin n);  t : τ ∈ Gp n;  ne : τ ≠ σ  ⊢ ep σ * ep τ * (m (σ i) (τ i) * 0) = 0 -/ simp
    --> τ : Perm (Fin n);  t : τ ∈ Gp n;  ne : τ ≠ σ  ⊢ ¬∀ k ∈ univ.erase i, σ k = τ k
    intro h; apply ne; /-> H : ∀ (a b : Fin n), HI (fun z => g a z * h✝ b z) (m a b);  h : ∀ k ∈ univ.erase i, σ k = τ k  ⊢ τ = σ -/ simpa [← Perm.one_def] using pex (σ:=σ) (τ:=τ) (i:=i) (j:=i) fun k a _ => h k (by simpa)
def ve (f:Fin n→Space→ℝ) (a b:Fin n) := cou (fun z => f a z*f a z) (fun z => f b z*f b z)-if (a.1<74 ↔ b.1<74) then cou (fun z => f a z*f b z) (fun z => f b z*f a z) else 0
lemma ON.two {f:Fin (n+1)→Space→ℝ} (o:ON f) (i j) : HI (fun x:Cf (n+1) => 1/‖x i-x j‖*sl f x^2) (∑ σ∈Gp (n+1),ve f (σ i) (σ j)) := by
  by_cases ne:j=i
  --> ne : j = i
  · subst ne; /-> ⊢ HI (fun x => 1 / ‖x j - x j‖ * sl f x ^ 2) (∑ σ ∈ Gp (n + 1), ve f (σ j) (σ j)) -/ constructor <;> simp [ve]
  --> ne : ¬j = i
  refine (HI.sum (Gp _) fun σ _ => HI.sum (Gp _) fun τ _ => (two_b (fun k => (o.1 (σ k)).mul (o.1 (τ k))) ne).mul (ep σ*ep τ)).cg (fun x => ?_) (sum_congr rfl fun σ s => ?_)
  --> x : Cf (n + 1)
  --> ⊢ ∑ i_1 ∈ Gp (n + 1), ∑ i_2 ∈ Gp (n + 1), ep i_1 * ep i_2 * ((∏ k, f (i_1 k) (x k) * f (i_2 k) (x k)) * (1 / ‖x i - x j‖)) = 1 / ‖x i - x j‖ * sl f x ^ 2
  · rw [sq,sl,sum_mul_sum]; simp only [mul_sum]; refine sum_congr rfl fun σ _ => sum_congr rfl fun τ _ => ?_; rw [prod_mul_distrib]; /-> σ : Perm (Fin (n + 1));  x✝¹ : σ ∈ Gp (n + 1);  τ : Perm (Fin (n + 1));  x✝ : τ ∈ Gp (n + 1)  ⊢ ep σ * ep τ * (((∏ x_1, f (σ x_1) (x x_1)) * ∏ x_1, f (τ x_1) (x x_1)) * (1 / ‖x i - x j‖)) = 1 / ‖x i - x j‖ * ((ep σ * ∏ k, f (σ k) (x k)) * (ep τ * ∏ k, f (τ k) (x k))) -/ ring
  --> σ : Perm (Fin (n + 1));  s : σ ∈ Gp (n + 1)
  --> ⊢ ∑ i_1 ∈ Gp (n + 1), ep σ * ep i_1 * ((cou (fun x => f (σ i) x * f (i_1 i) x) fun x => f (σ j) x * f (i_1 j) x) * ∏ k ∈ (univ.erase i).erase j, ∫ (z : Space), f (σ k) z * f (i_1 k) z) = ve f (σ i) (σ j)
  · have N : σ*swap i j≠σ := by simpa using Ne.symm ne
    trans ∑ τ∈Gp (n+1),((if τ=σ then cou (fun z => f (σ i) z*f (σ i) z) (fun z => f (σ j) z*f (σ j) z) else 0)-if τ=σ*swap i j then cou (fun z => f (σ i) z*f (σ j) z) (fun z => f (σ j) z*f (σ i) z) else 0)
    --> ⊢ … = ∑ τ ∈ Gp (n + 1), ((if τ = σ then cou (fun z => f (σ i) z * f (σ i) z) fun z => f (σ j) z * f (σ j) z else 0) - if τ = σ * swap i j then cou (fun z => f (σ i) z * f (σ j) z) fun z => f (σ j) z * f (σ i) z else 0)
    · refine sum_congr rfl fun τ t => ?_
      --> τ : Perm (Fin (n + 1));  t : τ ∈ Gp (n + 1)
      --> ⊢ ep σ * ep τ * ((cou (fun x => f (σ i) x * f (τ i) x) fun x => f (σ j) x * f (τ j) x) * ∏ k ∈ (univ.erase i).erase j, ∫ (z : Space), f (σ k) z * f (τ k) z) = … - …
      rw [o.pr s t]
      --> ⊢ ep σ * ep τ * (… * if ∀ k ∈ (univ.erase i).erase j, σ k = τ k then 1 else 0) = …
      by_cases a:τ=σ
      --> a : τ = σ
      · rw [a,if_neg N.symm]; /-> ⊢ ep σ * ep σ * ((cou (fun x => f (σ i) x * f (σ i) x) fun x => f (σ j) x * f (σ j) x) * if ∀ k ∈ (univ.erase i).erase j, σ k = σ k then 1 else 0) = (if σ = σ then … else 0) - 0 -/ simp [ep2]
      --> a : ¬τ = σ
      by_cases b:τ=σ*swap i j
      --> b : τ = σ * swap i j
      · rw [if_neg a,if_pos b,b,if_pos (by simp +contextual [swap_apply_def]),eps σ (Ne.symm ne)]; /-> ⊢ ep σ * -ep σ * ((cou (fun x => f (σ i) x * f ((σ * swap i j) i) x) fun x => f (σ j) x * f ((σ * swap i j) j) x) * 1) = 0 - … -/ simp [ep2]
      --> b : ¬τ = σ * swap i j
      rw [if_neg a,if_neg b,if_neg fun h => (pex fun k p q => h k (by simp [p,q])).elim a b]; /-> ⊢ ep σ * ep τ * ((cou (fun x => f (σ i) x * f (τ i) x) fun x => f (σ j) x * f (τ j) x) * 0) = 0 - 0 -/ simp
    --> ⊢ ∑ τ ∈ Gp (n + 1), ((if τ = σ then cou (fun z => f (σ i) z * f (σ i) z) fun z => f (σ j) z * f (σ j) z else 0) - if τ = σ * swap i j then cou (fun z => f (σ i) z * f (σ j) z) fun z => f (σ j) z * f (σ i) z else 0) = ve f (σ i) (σ j)
    · simp only [sum_sub_distrib,sum_ite_eq',s,if_true,Gs s,ve,mG.1 s]
lemma av1 (m:Fin n→ℝ) : ∑ i,∑ σ∈Gp n,m (σ i)=(Gp n).card*∑ i,m i := by rw [sum_comm]; /-> ⊢ ∑ y ∈ Gp n, ∑ x, m (y x) = ↑(#(Gp n)) * ∑ i, m i -/ simp [Equiv.sum_comp]
lemma ON.rep {f:Fin (n+1)→Space→ℝ} (o:ON f) : HI (fun x:Cf (n+1) => (∑ i,∑ j∈Iio i,1/‖x i-x j‖)*sl f x^2) (1/2*((Gp (n+1)).card*∑ a,∑ b,ve f a b)) := by
  refine ((HI.sum univ fun i _ => HI.sum univ fun j _ => o.two i j).mul (1/2)).cg (fun x => ?_) ?_
  --> x : Cf (n + 1)
  --> ⊢ 1 / 2 * ∑ i, ∑ i_1, 1 / ‖x i - x i_1‖ * sl f x ^ 2 = (∑ i, ∑ j < i, 1 / ‖x i - x j‖) * sl f x ^ 2
  · simp only [← sum_mul]; rw [tri _ fun i j => by rw [norm_sub_rev]]; simp only [sub_self,norm_zero,div_zero,sum_const_zero]; /-> ⊢ 1 / 2 * ((2 * ∑ i, ∑ j < i, 1 / ‖x i - x j‖ + 0) * sl f x ^ 2) = (∑ i, ∑ j < i, 1 / ‖x i - x j‖) * sl f x ^ 2 -/ ring
  --> ⊢ 1 / 2 * ∑ i, ∑ i_1, ∑ σ ∈ Gp (n + 1), ve f (σ i) (σ i_1) = 1 / 2 * (↑(#(Gp (n + 1))) * ∑ a, ∑ b, ve f a b)
  · rw [← av1]; congr 1; refine sum_congr rfl fun i _ => ?_; rw [sum_comm]; /-> i : Fin (n + 1);  x✝ : i ∈ univ  ⊢ ∑ y ∈ Gp (n + 1), ∑ x, ve f (y i) (y x) = ∑ σ ∈ Gp (n + 1), ∑ b, ve f (σ i) b -/ exact sum_congr rfl fun σ _ => Equiv.sum_comp σ _
end
lemma gas (v A) : ContDiff ℝ (⊤:ℕ∞) (ga v A) := by
  unfold ga NN; /-> ⊢ ContDiff ℝ ↑⊤ fun x => rexp (-(‖x - A‖ ^ 2 / v)) / √(π * v) ^ 3 -/ exact (((contDiff_id.sub contDiff_const).norm_sq ℝ).div_const _).neg.exp.div_const _
lemma gad (v A) : Differentiable ℝ (ga v A) := (gas v A).differentiable (by simp)
lemma gaD (v A x k) : fderiv ℝ (ga v A) x (ee k)= -2/v*(x k-A k)*ga v A x := by
  have : HasFDerivAt (ga v A) _ x := ((((hasFDerivAt_id (𝕜:=ℝ) x).sub_const A).norm_sq.mul_const v⁻¹).neg.exp).mul_const (√(π*v)^3)⁻¹
  --> this : HasFDerivAt (ga v A) ((√(π * v) ^ 3)⁻¹ • rexp ((-fun y => ‖id y - A‖ ^ 2 * v⁻¹) x) • -(v⁻¹ • 2 • (innerSL ℝ) (id x - A) ∘SL ContinuousLinearMap.id ℝ Space)) x
  rw [this.fderiv]; simp [ga,NN,ee,EuclideanSpace.inner_single_right,div_eq_mul_inv]; /-> ⊢ (√(π * v) ^ 3)⁻¹ * (rexp (-(‖x - A‖ ^ 2 * v⁻¹)) * (v⁻¹ * (2 * (x.ofLp k - A.ofLp k)))) = 2 * v⁻¹ * (x.ofLp k - A.ofLp k) * (rexp (-(‖x - A‖ ^ 2 * v⁻¹)) * (√(π * v) ^ 3)⁻¹) -/ ring
lemma mom {v:ℝ} (h:0<v) (A:Space) (k) : HI (fun x:Space => (x k-A k)*ga v A x) 0 ∧ HI (fun x:Space => (x k-A k)^2*ga v A x) (v/2) := by
  have p (x) : 0<ga v A x := NNp h _
  have I2 : Integrable fun x:Space => (x k-A k)^2*ga v A x := by
    refine ((gai (v:=2*v) (by positivity) A).const_mul (2*v*√(π*(2*v))^3/√(π*v)^3)).mono' (by fun_prop) (.of_forall fun x => ?_)
    --> x : Space
    --> ⊢ ‖(x.ofLp k - A.ofLp k) ^ 2 * ga v A x‖ ≤ 2 * v * √(π * (2 * v)) ^ 3 / √(π * v) ^ 3 * ga (2 * v) A x
    have a : (x k-A k)^2≤‖x-A‖^2 := by rw [nsq]; /-> ⊢ (x.ofLp k - A.ofLp k) ^ 2 ≤ ∑ k, (x - A).ofLp k ^ 2 -/ exact single_le_sum (f:=fun k => (x-A) k^2) (fun _ _ => sq_nonneg _) (mem_univ k)
    have b : ‖x-A‖^2 ≤ rexp (‖x-A‖^2/(2*v))*(2*v) := (div_le_iff₀ (by positivity)).1 (by linarith [add_one_le_exp (‖x-A‖^2/(2*v))])
    rw [norm_of_nonneg (mul_nonneg (sq_nonneg _) (p x).le)]
    --> ⊢ (x.ofLp k - A.ofLp k) ^ 2 * ga v A x ≤ 2 * v * √(π * (2 * v)) ^ 3 / √(π * v) ^ 3 * ga (2 * v) A x
    refine (mul_le_mul_of_nonneg_right (a.trans b) (p x).le).trans_eq ?_
    --> ⊢ rexp (‖x - A‖ ^ 2 / (2 * v)) * (2 * v) * ga v A x = 2 * v * √(π * (2 * v)) ^ 3 / √(π * v) ^ 3 * ga (2 * v) A x
    unfold ga NN; rw [show -(‖x-A‖^2/(2*v))=‖x-A‖^2/(2*v)+ -(‖x-A‖^2/v) by ring,exp_add]; /-> ⊢ … * (rexp (-(‖x - A‖ ^ 2 / v)) / √(π * v) ^ 3) = … * (rexp (‖x - A‖ ^ 2 / (2 * v)) * rexp (-(‖x - A‖ ^ 2 / v)) / √(π * (2 * v)) ^ 3) -/ field_simp
  have I1 : Integrable fun x:Space => (x k-A k)*ga v A x := (I2.add (gai h A)).mono' (by fun_prop) (.of_forall fun x => by
    --> x : Space
    --> ⊢ ‖(x.ofLp k - A.ofLp k) * ga v A x‖ ≤ ((fun x => (x.ofLp k - A.ofLp k) ^ 2 * ga v A x) + ga v A) x
    rw [norm_mul,norm_of_nonneg (p x).le,Pi.add_apply,← add_one_mul,norm_eq_abs]
    --> ⊢ |x.ofLp k - A.ofLp k| * ga v A x ≤ ((x.ofLp k - A.ofLp k) ^ 2 + 1) * ga v A x
    exact mul_le_mul_of_nonneg_right (by nlinarith [sq_abs (x k-A k),sq_nonneg (|x k-A k|-1)]) (p x).le)
  have d (x) : HasFDerivAt (fun x:Space => x k-A k) (EuclideanSpace.proj (𝕜:=ℝ) k) x := (EuclideanSpace.proj (𝕜:=ℝ) k).hasFDerivAt.sub_const _
  have d1 (x) : fderiv ℝ (fun x:Space => x k-A k) x (ee k)=1 := by rw [(d x).fderiv]; /-> ⊢ (EuclideanSpace.proj k) (ee k) = 1 -/ simp [ee]
  have e (x:Space) : (x k-A k)*fderiv ℝ (ga v A) x (ee k)= -2/v*((x k-A k)^2*ga v A x) := by rw [gaD]; /-> ⊢ (x.ofLp k - A.ofLp k) * (-2 / v * (x.ofLp k - A.ofLp k) * ga v A x) = … -/ ring
  have B := fun f => integral_mul_fderiv_eq_neg_fderiv_mul_of_integrable (μ:=volume) (f:=f) (g:=ga v A) (v:=ee k)
  --> B : ∀ (f : Space → ℝ), Integrable (fun x => (fderiv ℝ f x) (ee k) * ga v A x) volume → Integrable (fun x => f x * (fderiv ℝ (ga v A) x) (ee k)) volume → Integrable (fun x => f x * ga v A x) volume → (∀ x ∈ tsupport (ga v A), DifferentiableAt ℝ f x) → (∀ x ∈ tsupport f, DifferentiableAt ℝ (ga v A) x) → ∫ (x : Space), f x * (fderiv ℝ (ga v A) x) (ee k) = -∫ (x : Space), (fderiv ℝ f x) (ee k) * ga v A x
  have a := B (fun _ => 1) (by simp) (by simpa only [one_mul,gaD,mul_assoc] using I1.const_mul (-2/v)) (by simpa using gai h A) (by intros; fun_prop) (by intros; /-> a✝ : x✝ ∈ tsupport fun x => 1  ⊢ DifferentiableAt ℝ (ga v A) x✝ -/ exact gad _ _ _)
  --> a : ∫ (x : Space), 1 * (fderiv ℝ (ga v A) x) (ee k) = -∫ (x : Space), (fderiv ℝ (fun x => 1) x) (ee k) * ga v A x
  have b := B (fun x => x k-A k) (by simpa only [d1,one_mul] using gai h A) (by simpa only [e] using I2.const_mul (-2/v)) I1 (by intros; exact (d _).differentiableAt) (by intros; /-> a✝ : x✝ ∈ tsupport fun x => x.ofLp k - A.ofLp k  ⊢ DifferentiableAt ℝ (ga v A) x✝ -/ exact gad _ _ _)
  --> b : ∫ (x : Space), (x.ofLp k - A.ofLp k) * (fderiv ℝ (ga v A) x) (ee k) = -∫ (x : Space), (fderiv ℝ (fun x => x.ofLp k - A.ofLp k) x) (ee k) * ga v A x
  refine ⟨⟨I1,by simpa [gaD,mul_assoc,integral_const_mul,h.ne'] using a⟩,I2,?_⟩
  --> ⊢ ∫ (x : Space), (x.ofLp k - A.ofLp k) ^ 2 * ga v A x = v / 2
  simp only [e,d1,one_mul,integral_const_mul,ga1 h] at b; field_simp at b; /-> b : -(2 * ∫ (a : Space), (a.ofLp k - A.ofLp k) ^ 2 * ga v A a) = -v -/ linarith
def kk (v w:ℝ) (A B:Space) (k) := NN (v+w) (‖A-B‖^2)*(2/(v+w)-4*(A k-B k)^2/(v+w)^2)
lemma gaT {v w:ℝ} (h:0<v) (g:0<w) (A B k) : HI (fun x => fderiv ℝ (ga v A) x (ee k)*fderiv ℝ (ga w B) x (ee k)) (kk v w A B k) := by
  have p : 0<v*w/(v+w) := by positivity
  let P := ctr v w A B
  refine ((((mom p P k).2.add ((mom p P k).1.mul (2*P k-A k-B k))).add ((HI.mk (gai p P) (ga1 p P)).mul ((P k-A k)*(P k-B k)))).mul (4/v/w*NN (v+w) (‖A-B‖^2))).cg (fun x => ?_) ?_
  --> x : Space
  --> ⊢ 4 / v / w * NN (v + w) (‖A - B‖ ^ 2) * ((x.ofLp k - P.ofLp k) ^ 2 * ga (v * w / (v + w)) P x + (2 * P.ofLp k - A.ofLp k - B.ofLp k) * ((x.ofLp k - P.ofLp k) * ga (v * w / (v + w)) P x) + (P.ofLp k - A.ofLp k) * (P.ofLp k - B.ofLp k) * ga (v * w / (v + w)) P x) = …
  · simp only [gaD,P]; /-> ⊢ … * ((x.ofLp k - (ctr v w A B).ofLp k) ^ 2 * ga (v * w / (v + w)) (ctr v w A B) x + (2 * (ctr v w A B).ofLp k - A.ofLp k - B.ofLp k) * ((x.ofLp k - (ctr v w A B).ofLp k) * ga (v * w / (v + w)) (ctr v w A B) x) + ((ctr v w A B).ofLp k - A.ofLp k) * ((ctr v w A B).ofLp k - B.ofLp k) * ga (v * w / (v + w)) (ctr v w A B) x) = -2 / v * (x.ofLp k - A.ofLp k) * ga v A x * (-2 / w * (x.ofLp k - B.ofLp k) * ga w B x) -/ linear_combination (-4/v/w*(x k-A k)*(x k-B k))*gam h g A B x
  --> ⊢ 4 / v / w * NN (v + w) (‖A - B‖ ^ 2) * (v * w / (v + w) / 2 + (2 * P.ofLp k - A.ofLp k - B.ofLp k) * 0 + (P.ofLp k - A.ofLp k) * (P.ofLp k - B.ofLp k) * 1) = kk v w A B k
  · simp [kk,P,ctr]; field_simp; /-> ⊢ 4 * NN (v + w) (‖A - B‖ ^ 2) * (v * w * (v + w) + 2 * (w * A.ofLp k + v * B.ofLp k - (v + w) * A.ofLp k) * (w * A.ofLp k + v * B.ofLp k - (v + w) * B.ofLp k)) = v * w * NN (v + w) (‖A - B‖ ^ 2) * 2 * ((v + w) * 2 - 4 * (A.ofLp k - B.ofLp k) ^ 2) -/ ring
def BC (a:ℕ) : Space := WithLp.toLp 2 fun k:Fin 3 => bc a k
lemma BCd (a b) : ‖BC a-BC b‖^2=bd a b := by simp [nsq,bd,sum_range,BC]
def bf (a) := ga (bv a) (BC a)
def orb (i) (z) := ∑ a∈range nb,CC i a*bf a z
def tf (m:ℕ→ℕ→ℝ) (i j) := ∑ a∈range nb,∑ b∈range nb,CC i a*CC j b*m a b
lemma tfm (f g:ℕ→ℝ) (i j) : (∑ a∈range nb,CC i a*f a)*(∑ a∈range nb,CC j a*g a)=tf (fun a b => f a*g b) i j := by
  rw [sum_mul_sum]; /-> ⊢ ∑ i_1 ∈ range nb, ∑ j_1 ∈ range nb, CC i i_1 * f i_1 * (CC j j_1 * g j_1) = tf (fun a b => f a * g b) i j -/ exact sum_congr rfl fun _ _ => sum_congr rfl fun _ _ => by ring
lemma tfw (m i j) (w:ℝ) : tf m i j*w=tf (fun a b => m a b*w) i j := by simp only [tf,sum_mul,mul_assoc]
lemma tfI {f:ℕ→ℕ→Space→ℝ} {m:ℕ→ℕ→ℝ} (h:∀ a<nb,∀ b<nb,HI (f a b) (m a b)) (i j) : HI (fun z => tf (fun a b => f a b z) i j) (tf m i j) :=
  HI.sum _ fun a p => HI.sum _ fun b q => (h a (mem_range.1 p) b (mem_range.1 q)).mul _
lemma tft (m) : ∑ i:Fin 74,tf m i i=∑ a∈range nb,∑ b∈range nb,DD a b*m a b := by
  rw [← sum_range (fun i => tf m i i)]; /-> ⊢ ∑ i ∈ range 74, tf m i i = ∑ a ∈ range nb, ∑ b ∈ range nb, DD a b * m a b -/ simp only [tf,DD,sum_mul,sum_comm (s:=range 74) (t:=range nb)]
lemma orbs (i) : ContDiff ℝ (⊤:ℕ∞) (orb i) := ContDiff.sum fun _ _ => contDiff_const.mul (gas _ _)
lemma SSs (a b) : SS a b=SS b a := by rw [SS,SS,← BCd,← BCd,add_comm,norm_sub_rev]
lemma DDs (a b) : DD a b=DD b a := by simp only [DD,mul_comm]
lemma PfE : Pf=Ph := by
  funext b s; unfold Pf; split_ifs with h
  swap; /-> b s : ℝ;  h : ¬tiny < s  ⊢ Ph b s = Ph b s -/ rfl
  --> b s : ℝ;  h : tiny < s  ⊢ erf (b * √s) / √s = Ph b s
  have p : 0 < s := lt_trans (by norm_num [tiny]) h
  have := intervalIntegral.integral_comp_mul_right (a:=0) (b:=b) (fun t => rexp (-t^2)) (sqrt_pos.2 p).ne'
  --> this : ∫ (x : ℝ) in 0..b, rexp (-(x * √s) ^ 2) = (√s)⁻¹ • ∫ (x : ℝ) in 0 * √s..b * √s, rexp (-x ^ 2)
  simp only [mul_pow,sq_sqrt p.le,zero_mul,smul_eq_mul] at this
  --> this : ∫ (x : ℝ) in 0..b, rexp (-(x ^ 2 * s)) = (√s)⁻¹ * ∫ (x : ℝ) in 0..b * √s, rexp (-x ^ 2)
  simp only [Phi,K0,this,Numerics.erf,cp]; ring
lemma eri1 (a b c d) : eri a b c d=eri c d a b := by simp only [eri,mul_comm (SS a b),add_comm (pv a b),sub_sq_comm (pc a b _)]
lemma eri2 (a b c d) : eri a b c d=eri a b d c := by
  have : pv c d=pv d c := by unfold pv; /-> ⊢ bv c * bv d / (bv c + bv d) = bv d * bv c / (bv d + bv c) -/ ring
  have p (k) : pc c d k=pc d c k := by unfold pc; /-> ⊢ (bv d * bc c k + bv c * bc d k) / (bv c + bv d) = (bv c * bc d k + bv d * bc c k) / (bv d + bv c) -/ ring
  simp only [eri,this,p,SSs c d]
lemma tm1 (a b c d) : tm a b c d=tm c d a b := by rw [tm,tm,eri1,DDs c a,DDs d b,DDs c b,DDs d a]; /-> ⊢ (4 * DD a b * DD c d - DD a c * DD b d - DD a d * DD b c) * eri c d a b = (4 * DD c d * DD a b - DD a c * DD b d - DD b c * DD a d) * eri c d a b -/ ring
lemma tm2 (a b c d) : tm a b c d=tm a b d c := by rw [tm,tm,eri2,DDs c d]; /-> ⊢ (4 * DD a b * DD d c - DD a c * DD b d - DD a d * DD b c) * eri a b d c = (4 * DD a b * DD d c - DD a d * DD b c - DD a c * DD b d) * eri a b d c -/ ring
lemma mus {ι:Type} (s:Finset ι) (k:ι→ℕ) (f:ι→ι→ℝ) (h:∀ a b,f a b=f b a) : ∑ a∈s,∑ b∈s,f a b=∑ a∈s,∑ b∈s,mu (k a) (k b)*f a b := by
  have e (a b) : 2*f a b=mu (k a) (k b)*f a b+mu (k b) (k a)*f b a := by
    rw [h b a,← add_mul]; congr 1; norm_cast; unfold mu; /-> ⊢ 2 = (if k b < k a then 2 else if k a = k b then 1 else 0) + if k a < k b then 2 else if k b = k a then 1 else 0 -/ grind
  have := sum_congr (s₁:=s) rfl fun a _ => sum_congr (s₁:=s) rfl fun b _ => e a b
  --> this : ∑ a ∈ s, ∑ b ∈ s, 2 * f a b = ∑ a ∈ s, ∑ b ∈ s, (↑(mu (k a) (k b)) * f a b + ↑(mu (k b) (k a)) * f b a)
  simp only [sum_add_distrib,← mul_sum] at this
  --> this : 2 * ∑ i ∈ s, ∑ i_1 ∈ s, f i i_1 = ∑ x ∈ s, ∑ x_1 ∈ s, ↑(mu (k x) (k x_1)) * f x x_1 + ∑ x ∈ s, ∑ x_1 ∈ s, ↑(mu (k x_1) (k x)) * f x_1 x
  rw [sum_comm (f:=fun a b => mu (k b) (k a)*f b a)] at this; /-> this : 2 * ∑ i ∈ s, ∑ i_1 ∈ s, f i i_1 = … + ∑ y ∈ s, ∑ x ∈ s, ↑(mu (k y) (k x)) * f y x -/ linarith
def Tq := (range nb).sigma fun a => range (a+1)
lemma mut2 (f:ℕ→ℕ→ℝ) (h:∀ a b,f a b=f b a) : ∑ a∈range nb,∑ b∈range nb,f a b=∑ p∈Tq,mu p.1 p.2*f p.1 p.2 := by
  rw [mus _ (fun a => a) f h,Tq,sum_sigma]; refine sum_congr rfl fun a m => (sum_subset (range_mono (mem_range.1 m)) fun b _ n => ?_).symm
  --> a : ℕ;  m : a ∈ range nb;  b : ℕ;  x✝ : b ∈ range nb;  n : b ∉ range a.succ  ⊢ ↑(mu a b) * f a b = 0
  have : mu a b=0 := by unfold mu; /-> ⊢ (if b < a then 2 else if a = b then 1 else 0) = 0 -/ grind
  simp [this]
def ob (i:Fin 148) := orb (i.1%74)
lemma s148 (f:ℕ→ℝ) : ∑ i:Fin 148,f i=∑ i:Fin 74,(f i+f (74+i)) := (Fin.sum_univ_add (a:=74) (b:=74) fun i => f i).trans sum_add_distrib.symm
lemma m74 (i:Fin 74) : i.1%74=i := Nat.mod_eq_of_lt i.2
lemma avt (m) : ∑ i,∑ σ∈Gp 148,tf m ((σ i).1%74) ((σ i).1%74)=(Gp 148).card*(2*∑ a∈range nb,∑ b∈range nb,DD a b*m a b) := by
  rw [av1 (fun i:Fin 148 => tf m (i.1%74) (i.1%74)),s148 (fun i => tf m (i%74) (i%74))]
  --> ⊢ ↑(#(Gp 148)) * ∑ i, (tf m (↑i % 74) (↑i % 74) + tf m ((74 + ↑i) % 74) ((74 + ↑i) % 74)) = …
  simp only [Nat.add_mod_left,m74,sum_add_distrib,tft,two_mul]
variable (F:Facts)
include F
lemma bvp {a} (h:a<nb) : 0<bv a := F.2.2.2.2.2.2.2.2.2.2.2.2.1.1 a h
lemma pvp {a b} (h:a<nb) (g:b<nb) : 0<pv a b := by have := bvp F h; have := bvp F g; unfold pv; /-> this✝ : 0 < bv a;  this : 0 < bv b  ⊢ 0 < bv a * bv b / (bv a + bv b) -/ positivity
lemma bfm {a b} (h:a<nb) (g:b<nb) (z) : bf a z*bf b z=SS a b*ga (pv a b) (WithLp.toLp 2 fun k:Fin 3 => pc a b k) z := by
  rw [bf,bf,gam (bvp F h) (bvp F g),BCd]; congr 2; ext k; simp [ctr,pc,BC]; /-> k : Fin 3  ⊢ (bv a + bv b)⁻¹ * (bv b * bc a ↑k) + (bv a + bv b)⁻¹ * (bv a * bc b ↑k) = (bv b * bc a ↑k + bv a * bc b ↑k) / (bv a + bv b) -/ ring
lemma orbS (i j) : HI (fun z => orb i z*orb j z) (tf SS i j) := by
  simp only [orb,tfm]; /-> ⊢ HI (fun z => tf (fun a b => bf a z * bf b z) i j) (tf SS i j) -/ exact tfI (fun a p b q => ⟨gami (bvp F p) (bvp F q) _ _,by rw [SS,← BCd]; exact ga2 (bvp F p) (bvp F q) _ _⟩) i j
lemma orbN (i) : Nice (orb i) := by
  have N (a) (m:a∈range nb) := gan (bvp F (mem_range.1 m)) (BC a)
  --> N : ∀ a ∈ range nb, Nice (ga (bv a) (BC a))
  choose! C h using fun a m => (N a m).1.b
  --> C : ℕ → ℝ;  h : ∀ a ∈ range nb, ∀ (x : Space), ‖ga (bv a) (BC a) x‖ ≤ C a
  exact ⟨⟨(orbs i).continuous.measurable,∑ a∈range nb,‖CC i a‖*C a,fun x => norm_sum_le_of_le _ fun a m => norm_mul_le_of_le le_rfl (h a m x)⟩,integrable_finset_sum _ fun a m => (N a m).2.const_mul _⟩
lemma orbV (i j) (y:Space) : HI (fun z => orb i z*orb j z*(1/‖z-y‖)) (tf (fun a b => SS a b*Ph (1/√(pv a b)) (‖(WithLp.toLp 2 fun k:Fin 3 => pc a b k)-y‖^2)) i j) := by
  simp only [orb,tfm,tfw]; refine tfI (fun a p b q => ?_) i j
  --> a : ℕ;  p : a < nb;  b : ℕ;  q : b < nb  ⊢ HI (fun z => bf a z * bf b z * (1 / ‖z - y‖)) (SS a b * …)
  simp only [bfm F p q]; simp only [mul_assoc]; have v := pvp F p q
  --> v : 0 < pv a b
  --> ⊢ HI (fun z => SS a b * (ga (pv a b) (WithLp.toLp 2 fun k => pc a b ↑k) z * (1 / ‖z - y‖))) …
  exact HI.mul ⟨(gan v _).ci y,gaC v _ y ((gan v _).ci y)⟩ _
lemma orbC (i j k l) : cou (fun z => orb i z*orb j z) (fun z => orb k z*orb l z)=tf (fun a b => tf (eri a b) k l) i j := by
  simp only [cou,(orbV F i j _).e,tfw]; refine (tfI (fun a p b q => ?_) i j).e
  --> a : ℕ;  p : a < nb;  b : ℕ;  q : b < nb
  --> ⊢ HI (fun y => SS a b * Ph (1 / √(pv a b)) (‖(WithLp.toLp 2 fun k => pc a b ↑k) - y‖ ^ 2) * (orb k y * orb l y)) (tf (eri a b) k l)
  simp only [mul_comm (SS a b*_)]; simp only [orb,tfm,tfw]; refine tfI (fun c r d s => ?_) k l
  --> c : ℕ;  r : c < nb;  d : ℕ;  s : d < nb  ⊢ HI (fun y => bf c y * bf d y * (SS a b * …)) (eri a b c d)
  have v := pvp F p q; have w := pvp F r s
  --> v : 0 < pv a b;  w : 0 < pv c d
  have t : 0<1/√(pv a b) := by positivity
  refine ((gaP t.le w (WithLp.toLp 2 fun k:Fin 3 => pc c d k) (WithLp.toLp 2 fun k:Fin 3 => pc a b k)).mul (SS c d*SS a b)).cg (fun z => by rw [bfm F r s,norm_sub_rev z]; ring) ?_
  --> ⊢ SS c d * SS a b * Ph (hh (1 / √(pv a b)) (pv c d)) (‖(WithLp.toLp 2 fun k => pc c d ↑k) - WithLp.toLp 2 fun k => pc a b ↑k‖ ^ 2) = eri a b c d
  rw [eri1,hhe t w.le,eri,PfE,nsq,sum_range]; /-> ⊢ SS c d * SS a b * Ph (1 / √(pv c d + (1 / √(pv a b))⁻¹ ^ 2)) (∑ k, ((WithLp.toLp 2 fun k => pc c d ↑k) - WithLp.toLp 2 fun k => pc a b ↑k).ofLp k ^ 2) = SS c d * SS a b * Ph (1 / √(pv c d + pv a b)) (∑ i, (pc c d ↑i - pc a b ↑i) ^ 2) -/ simp [sq_sqrt v.le]
lemma orbT (k i j) : HI (fun z => fderiv ℝ (orb i) z (ee k)*fderiv ℝ (orb j) z (ee k)) (tf (fun a b => kk (bv a) (bv b) (BC a) (BC b) k) i j) := by
  have d (i z) : HasFDerivAt (orb i) _ z := HasFDerivAt.fun_sum (u:=range nb) fun a _ => (gad (bv a) (BC a) z).hasFDerivAt.const_mul (CC i a)
  --> d : ∀ (i : ℕ) (z : Space), HasFDerivAt (orb i) (∑ i_1 ∈ range nb, CC i i_1 • fderiv ℝ (ga (bv i_1) (BC i_1)) z) z
  simp only [(d _ _).fderiv,ContinuousLinearMap.sum_apply,ContinuousLinearMap.smul_apply,smul_eq_mul,tfm]
  --> ⊢ HI (fun z => tf (fun a b => (fderiv ℝ (ga (bv a) (BC a)) z) (ee k) * (fderiv ℝ (ga (bv b) (BC b)) z) (ee k)) i j) …
  exact tfI (fun a p b q => gaT (bvp F p) (bvp F q) _ _ _) i j
lemma orth {i j} (p:i<74) (q:j<74) : tf SS i j=if i=j then 1 else 0 := by
  have sy (n) (M:ℕ→ℕ→ℝ) (h:∀ a b,M a b=M b a) (x y:ℕ→ℝ) : ∑ a∈range n,x a*∑ b∈range n,M a b*y b=∑ a∈range n,y a*∑ b∈range n,M a b*x b := by
    simp only [mul_sum]; rw [sum_comm]; /-> ⊢ ∑ y_1 ∈ range n, ∑ x_1 ∈ range n, x x_1 * (M x_1 y_1 * y y_1) = ∑ x_1 ∈ range n, ∑ i ∈ range n, y x_1 * (M x_1 i * x i) -/ exact sum_congr rfl fun a _ => sum_congr rfl fun b _ => by rw [h]; /-> a : ℕ;  x✝¹ : a ∈ range n;  b : ℕ;  x✝ : b ∈ range n  ⊢ x b * (M a b * y a) = y a * (M a b * x b) -/ ring
  let g (b j) := ∑ c∈range 74,GG b c*QQ j c
  let B (i j) := ∑ b∈range 74,QQ i b*g b j
  have Bs (i j) : B i j=B j i := sy _ GG (fun _ _ => sy _ SS SSs _ _) _ _
  have Bp (i) (h:i<74) : 0<B i i := F.2.2.2.2.2.2.2.2.2.2.2.2.1.2.1 i h
  have Qe (i a) : QQ i a=(if a=i then 1 else 0)-∑ k∈range i,g i k/B k k*QQ k a := by
    rw [QQ]; congr 1; /-> ⊢ (∑ j ∈ range i, if j < i then ((∑ c ∈ range 74, GG i c * QQ j c) / ∑ b ∈ range 74, QQ j b * ∑ c ∈ range 74, GG b c * QQ j c) * QQ j a else 0) = … -/ exact sum_congr rfl fun k m => if_pos (mem_range.1 m)
  have O (i) : i<74 → ∀ j < i,B i j=0 := by
    induction i using Nat.strong_induction_on with | _ i ih => ?_
    --> ih : ∀ m < i, m < 74 → ∀ j < m, B m j = 0
    intro p j l
    --> q : j✝ < 74;  p : i < 74;  l : j < i
    have : B i j=g i j-∑ k∈range i,g i k/B k k*B k j := by
      change ∑ b∈range 74,QQ i b*g b j=_
      --> ⊢ ∑ b ∈ range 74, QQ i b * g b j = g i j - ∑ k ∈ range i, g i k / B k k * B k j
      simp only [Qe i,sub_mul,sum_sub_distrib,sum_mul,mul_assoc]; rw [sum_comm]; simp only [← mul_sum]; congr 1; /-> ⊢ ∑ x ∈ range 74, (if x = i then 1 else 0) * g x j = g i j -/ simp [p]
    rw [this,sum_eq_single_of_mem j (mem_range.2 l),div_mul_cancel₀ _ (Bp j (by omega)).ne',sub_self]
    --> ⊢ ∀ b ∈ range i, b ≠ j → g i b / B b b * B b j = 0
    intro k m n; rw [mem_range] at m
    --> k : ℕ;  m : k < i;  n : k ≠ j  ⊢ g i k / B k k * B k j = 0
    rcases n.lt_or_gt with n|n
    --> n : k < j
    · rw [Bs k j,ih j l (by omega) k n,mul_zero]
    --> n : j < k
    · rw [ih k m (by omega) j n,mul_zero]
  have e : tf SS i j=B i j/(√(QN i)*√(QN j)) := by
    simp only [tf,CC,sum_mul_sum]
    --> ⊢ ∑ x ∈ range nb, ∑ x_1 ∈ range nb, (∑ i_1 ∈ range 74, ∑ j_1 ∈ range 74, QQ i i_1 / √(QN i) * C0 i_1 x * (QQ j j_1 / √(QN j) * C0 j_1 x_1)) * SS x x_1 = B i j / (√(QN i) * √(QN j))
    simp only [B,g,GG,sum_mul,mul_sum,sum_div,sum_comm (s:=range nb) (t:=range 74)]
    --> ⊢ ∑ x ∈ range 74, ∑ y ∈ range 74, ∑ x_1 ∈ range nb, ∑ x_2 ∈ range nb, QQ i x / √(QN i) * C0 x x_1 * (QQ j y / √(QN j) * C0 y x_2) * SS x_1 x_2 = ∑ x ∈ range 74, ∑ x_1 ∈ range 74, ∑ x_2 ∈ range nb, ∑ i_1 ∈ range nb, QQ i x * (C0 x x_2 * (SS x_2 i_1 * C0 x_1 i_1) * QQ j x_1) / (√(QN i) * √(QN j))
    iterate 4 refine sum_congr rfl fun _ _ => ?_
    --> x✝⁶ : x✝⁷ ∈ range 74;  x✝⁴ : x✝⁵ ∈ range 74;  x✝² : x✝³ ∈ range nb;  x✝ : x✝¹ ∈ range nb
    --> ⊢ QQ i x✝⁷ / √(QN i) * C0 x✝⁷ x✝³ * (QQ j x✝⁵ / √(QN j) * C0 x✝⁵ x✝¹) * SS x✝³ x✝¹ = QQ i x✝⁷ * (C0 x✝⁷ x✝³ * (SS x✝³ x✝¹ * C0 x✝⁵ x✝¹) * QQ j x✝⁵) / (√(QN i) * √(QN j))
    ring
  rw [e]; split_ifs with h
  --> h : i = j  ⊢ B i j / (√(QN i) * √(QN j)) = 1
  · subst h; rw [mul_self_sqrt (F.2.2.2.2.2.2.2.2.2.2.2.2.1.2.1 i p).le]; /-> q : i < 74;  e : tf SS i i = B i i / (√(QN i) * √(QN i))  ⊢ B i i / QN i = 1 -/ exact div_self (Bp i p).ne'
  --> h : ¬i = j  ⊢ B i j / (√(QN i) * √(QN j)) = 0
  · rcases Ne.lt_or_gt h with n|n
    --> n : i < j
    · rw [Bs,O j q i n,zero_div]
    --> n : j < i
    · rw [O i p j n,zero_div]
lemma tsb {a b c d} (p:a<nb) (q:b<nb) (r:c<nb) (s:d<nb) (m:ℕ) : m*(mu a b*(mu c d*tm a b c d))≤ts a b c d m := by
  unfold ts; split_ifs with h
  --> h : m = 0  ⊢ ↑m * (↑(mu a b) * (↑(mu c d) * tm a b c d)) ≤ 0
  · simp [h]
  swap
  --> h : ¬m = 0;  h✝ : ¬thr < lev a b + lev c d
  --> ⊢ ↑m * (↑(mu a b) * (↑(mu c d) * tm a b c d)) ≤ ↑(mu a b * mu c d * m) * tm a b c d
  · push_cast; /-> ⊢ ↑m * (↑(mu a b) * (↑(mu c d) * tm a b c d)) ≤ ↑(mu a b) * ↑(mu c d) * ↑m * tm a b c d -/ linarith
  --> h : ¬m = 0;  h✝ : thr < lev a b + lev c d
  --> ⊢ ↑m * (↑(mu a b) * (↑(mu c d) * tm a b c d)) ≤ uw a b m * uu c d
  have v := pvp F p q; have w := pvp F r s; have := cp0
  --> v : 0 < pv a b;  w : 0 < pv c d;  this : 0 < cp
  have S : 0<SS a b := NNp (add_pos (bvp F p) (bvp F q)) _
  have T : 0<SS c d := NNp (add_pos (bvp F r) (bvp F s)) _
  have D {a b c d} (p:a<nb) (q:b<nb) (r:c<nb) (s:d<nb) : |DD a b*DD c d|≤dd a*dd b*(dd c*dd d) := norm_mul_le_of_le (a₁:=DD a b) (F.2.2.2.2.2.2.2.2.2.2.2.2.1.2.2 a p b q) (F.2.2.2.2.2.2.2.2.2.2.2.2.1.2.2 c r d s)
  have e0 : 0≤eri a b c d := by rw [eri,PfE]; /-> ⊢ 0 ≤ SS a b * SS c d * Ph (1 / √(pv a b + pv c d)) (∑ k ∈ range 3, (pc a b k - pc c d k) ^ 2) -/ exact mul_nonneg (by positivity) (Ph0 (by positivity) _)
  have e1 : eri a b c d≤SS a b*SS c d*(cp*(1/(√√(pv a b)*√√(pv c d)))) := by
    rw [eri,PfE]
    --> ⊢ SS a b * SS c d * Ph (1 / √(pv a b + pv c d)) (∑ k ∈ range 3, (pc a b k - pc c d k) ^ 2) ≤ …
    refine mul_le_mul_of_nonneg_left ((Phan (s:=0) (by positivity) (by positivity)).trans ?_) (by positivity)
    --> ⊢ Ph (1 / √(pv a b + pv c d)) 0 ≤ cp * (1 / (√√(pv a b) * √√(pv c d)))
    rw [show ∀ b,Ph b 0=cp*b by simp [Ph,boys],← sqrt_mul (sqrt_nonneg _)]; gcongr
    --> ⊢ √(pv a b) * √(pv c d) ≤ pv a b + pv c d
    nlinarith only [sq_sqrt v.le,sq_sqrt w.le,sq_nonneg (√(pv a b)-√(pv c d)),v,w]
  have t : tm a b c d≤6*(dd a*dd b*(dd c*dd d))*_ := mul_le_mul (by linarith [(abs_le.1 (D p q r s)).2,(abs_le.1 (D p r q s)).1,(abs_le.1 (D p s q r)).1]) e1 e0 (by linarith [(abs_nonneg _).trans (D p q r s)])
  --> t : tm a b c d ≤ 6 * (dd a * dd b * (dd c * dd d)) * (SS a b * SS c d * (cp * (1 / (√√(pv a b) * √√(pv c d)))))
  grw [t]; unfold uw uu; apply le_of_eq; /-> ⊢ ↑m * (↑(mu a b) * (↑(mu c d) * (6 * (dd a * dd b * (dd c * dd d)) * (SS a b * SS c d * (cp * (1 / (√√(pv a b) * √√(pv c d)))))))) = 6 * cp * ↑m * (↑(mu a b) * (dd a * dd b) * SS a b / √√(pv a b)) * (↑(mu c d) * (dd c * dd d) * SS c d / √√(pv c d)) -/ ring
lemma E2b : ∑ a,∑ b,ve ob a b≤E2 := by
  have e : ∑ a,∑ b,ve ob a b=∑ i:Fin 74,∑ j:Fin 74,(4*tf (fun a b => tf (eri a b) j j) i i-tf (fun a b => tf (eri a b) i j) i j-tf (fun a b => tf (eri a b) j i) i j) := by
    let v (a b:ℕ) := cou (fun z => orb (a%74) z*orb (a%74) z) (fun z => orb (b%74) z*orb (b%74) z)-if (a<74 ↔ b<74) then cou (fun z => orb (a%74) z*orb (b%74) z) (fun z => orb (b%74) z*orb (a%74) z) else 0
    refine (s148 fun a => ∑ b:Fin 148,v a b).trans (sum_congr rfl fun i _ => ?_)
    --> i : Fin 74;  x✝ : i ∈ univ  ⊢ ∑ b, v ↑i ↑b + ∑ b, v (74 + ↑i) ↑b = …
    rw [s148,s148,← sum_add_distrib]; refine sum_congr rfl fun j _ => ?_
    --> j : Fin 74;  x✝ : j ∈ univ
    --> ⊢ v ↑i ↑j + v (↑i) (74 + ↑j) + (v (74 + ↑i) ↑j + v (74 + ↑i) (74 + ↑j)) = … - …
    simp [v,m74,← orbC F,mul_comm (orb j _) (orb i _)]; ring
  have f : ∑ a,∑ b,ve ob a b=∑ a∈range nb,∑ b∈range nb,∑ c∈range nb,∑ d∈range nb,tm a b c d := by
    rw [e]; simp only [tf,mul_sum,← sum_sub_distrib,sum_comm (s:=(univ:Finset (Fin 74))) (t:=range nb)]
    --> ⊢ ∑ x ∈ range nb, ∑ x_1 ∈ range nb, ∑ x_2 ∈ range nb, ∑ y ∈ range nb, ∑ x_3, ∑ x_4, (4 * (CC (↑x_3) x * CC (↑x_3) x_1 * (CC (↑x_4) x_2 * CC (↑x_4) y * eri x x_1 x_2 y)) - CC (↑x_3) x * CC (↑x_4) x_1 * (CC (↑x_3) x_2 * CC (↑x_4) y * eri x x_1 x_2 y) - CC (↑x_3) x * CC (↑x_4) x_1 * (CC (↑x_4) x_2 * CC (↑x_3) y * eri x x_1 x_2 y)) = …
    iterate 4 refine sum_congr rfl fun _ _ => ?_
    --> x✝⁷ : ℕ;  x✝⁶ : x✝⁷ ∈ range nb;  x✝⁵ : ℕ;  x✝⁴ : x✝⁵ ∈ range nb;  x✝³ : ℕ;  x✝² : x✝³ ∈ range nb
    --> x✝¹ : ℕ;  x✝ : x✝¹ ∈ range nb
    --> ⊢ ∑ x, ∑ x_1, (4 * (CC (↑x) x✝⁷ * CC (↑x) x✝⁵ * (CC (↑x_1) x✝³ * CC (↑x_1) x✝¹ * eri x✝⁷ x✝⁵ x✝³ x✝¹)) - CC (↑x) x✝⁷ * CC (↑x_1) x✝⁵ * (CC (↑x) x✝³ * CC (↑x_1) x✝¹ * eri x✝⁷ x✝⁵ x✝³ x✝¹) - CC (↑x) x✝⁷ * CC (↑x_1) x✝⁵ * (CC (↑x_1) x✝³ * CC (↑x) x✝¹ * eri x✝⁷ x✝⁵ x✝³ x✝¹)) = tm x✝⁷ x✝⁵ x✝³ x✝¹
    rw [tm,mul_assoc 4]; simp only [DD,sum_range,sum_mul_sum]; simp only [mul_sum,← sum_sub_distrib,sum_mul]
    --> ⊢ … = ∑ x, ∑ i, (4 * (CC (↑x) x✝⁷ * CC (↑x) x✝⁵ * (CC (↑i) x✝³ * CC (↑i) x✝¹)) - CC (↑x) x✝⁷ * CC (↑x) x✝³ * (CC (↑i) x✝⁵ * CC (↑i) x✝¹) - CC (↑x) x✝⁷ * CC (↑x) x✝¹ * (CC (↑i) x✝⁵ * CC (↑i) x✝³)) * eri x✝⁷ x✝⁵ x✝³ x✝¹
    iterate 2 refine sum_congr rfl fun _ _ => ?_
    --> x✝¹⁰ : x✝¹¹ ∈ range nb;  x✝⁸ : x✝⁹ ∈ range nb;  x✝³ : Fin 74;  x✝² : x✝³ ∈ univ;  x✝¹ : Fin 74
    --> x✝ : x✝¹ ∈ univ  ⊢ (long)
    ring
  rw [f,mut2 _ fun a b => sum_congr rfl fun c _ => sum_congr rfl fun d _ => by rw [tm1,tm2,tm1]]
  --> ⊢ ∑ p ∈ Tq, ↑(mu p.fst p.snd) * ∑ c ∈ range nb, ∑ d ∈ range nb, tm p.fst p.snd c d ≤ E2
  simp only [fun a b => mut2 _ (tm2 a b),mul_sum]
  --> ⊢ ∑ x ∈ Tq, ∑ i ∈ Tq, ↑(mu x.fst x.snd) * (↑(mu i.fst i.snd) * tm x.fst x.snd i.fst i.snd) ≤ E2
  rw [mus Tq (fun p => p.1*1000+p.2) _ fun p q => by rw [tm1]; /-> p q : (_ : ℕ) × ℕ  ⊢ ↑(mu p.fst p.snd) * (↑(mu q.fst q.snd) * tm q.fst q.snd p.fst p.snd) = ↑(mu q.fst q.snd) * (↑(mu p.fst p.snd) * tm q.fst q.snd p.fst p.snd) -/ ring]
  --> ⊢ ∑ a ∈ Tq, ∑ b ∈ Tq, ↑(mu (a.fst * 1000 + a.snd) (b.fst * 1000 + b.snd)) * (↑(mu a.fst a.snd) * (↑(mu b.fst b.snd) * tm a.fst a.snd b.fst b.snd)) ≤ E2
  simp only [Tq,sum_sigma]
  --> ⊢ ∑ x ∈ range nb, ∑ x_1 ∈ range (x + 1), ∑ x_2 ∈ range nb, ∑ x_3 ∈ range (x_2 + 1), ↑(mu (x * 1000 + x_1) (x_2 * 1000 + x_3)) * (↑(mu x x_1) * (↑(mu x_2 x_3) * tm x x_1 x_2 x_3)) ≤ E2
  refine sum_le_sum fun a p => sum_le_sum fun b q => sum_le_sum fun c r => sum_le_sum fun d s => ?_
  --> a : ℕ;  p : a ∈ range nb;  b : ℕ;  q : b ∈ range (a + 1);  c : ℕ;  r : c ∈ range nb;  d : ℕ
  --> s : d ∈ range (c + 1)
  --> ⊢ ↑(mu (a * 1000 + b) (c * 1000 + d)) * (↑(mu a b) * (↑(mu c d) * tm a b c d)) ≤ ts a b c d (mu (a * 1000 + b) (c * 1000 + d))
  rw [mem_range] at p q r s; /-> p : a < nb;  q : b < a + 1;  r : c < nb;  s : d < c + 1 -/ exact tsb F p (by omega) r (by omega) _
lemma upper {E:ℝ} (h:2*(∑ a∈range nb,∑ b∈range nb,DD a b*kin a b)-(∑ A∈range 36,(Z A:ℝ)*(2*∑ a∈range nb,∑ b∈range nb,DD a b*att a b A))+E2/2+NR<E) : ∃ q,Mo.IsState q ∧ Mo.energy q<E := by
  have o : ON ob := ⟨fun _ => orbN F _,fun a b s => (orbS F _ _).e.trans ((orth F (Nat.mod_lt _ (by omega)) (Nat.mod_lt _ (by omega))).trans (if_congr (by omega) rfl rfl))⟩
  have g : (0:ℝ)<(Gp 148).card := Nat.cast_pos.2 (card_pos.2 ⟨1,mG.2 fun _ => Iff.rfl⟩)
  have N : HI (fun x => sl ob x^2) (Gp 148).card := (o.one (fun a b => hI ((o.1 a).mul (o.1 b)).2) 0).cg (fun x => by rw [sls,sq]) (by simp [o.2 _ _ Iff.rfl])
  have V (A) : HI (fun x:Cf 148 => (∑ i,1/‖x i-RR A‖)*sl ob x^2) _ := (HI.sum univ fun i _ => o.one (g:=ob) (h:=fun a z => 1/‖z-RR A‖*ob a z) (m:=fun i j => tf (att · · A) (i.1%74) (j.1%74)) (fun a b => (orbV F (a.1%74) (b.1%74) (RR A)).cg (fun z => by unfold ob; ring) (by simp [att,nsq,sum_range,RR])) i).cg (fun x => by rw [sum_mul]; exact sum_congr rfl fun i _ => by rw [sls,slw]; ring) (avt _)
  --> V : ∀ (A : ℕ), HI (fun x => (∑ i, 1 / ‖x i - RR A‖) * sl ob x ^ 2) (↑(#(Gp 148)) * (2 * ∑ a ∈ range nb, ∑ b ∈ range nb, DD a b * att a b A))
  have T (i k) := (o.one (fun a b => orbT F k (a.1%74) (b.1%74)) i).cg (g:=fun x => dp (sl ob) i k x^2) (fun x => by rw [slD (f:=ob) fun a => (orbs _).differentiable (by simp),sq]; rfl) rfl
  --> T : ∀ (i : Fin 148) (k : Fin 3), HI (fun x => dp (sl ob) i k x ^ 2) (∑ σ ∈ Gp 148, tf (fun a b => kk (bv a) (bv b) (BC a) (BC b) k) (↑(σ i) % 74) (↑(σ i) % 74))
  refine cutf (p:=sl ob) (ContDiff.sum fun σ _ => contDiff_const.mul (contDiff_prod fun k _ => (orbs _).comp (contDiff_apply ℝ Space k))) (slP _) g N (((o.rep.sub (HI.sum (range 36) fun A _ => (V A).mul (Z A))).add (N.mul NR)).cg (fun x => by simp only [potE,add_mul,sub_mul,sum_mul,mul_assoc]) rfl) T ?_
  --> ⊢ (∑ i, ∑ k, (∑ σ ∈ Gp 148, tf (fun a b => kk (bv a) (bv b) (BC a) (BC b) k) (↑(σ i) % 74) (↑(σ i) % 74)) / 2 + (1 / 2 * (↑(#(Gp (147 + 1))) * ∑ a, ∑ b, ve ob a b) - ∑ i ∈ range 36, ↑(Z i) * (↑(#(Gp 148)) * (2 * ∑ a ∈ range nb, ∑ b ∈ range nb, DD a b * att a b i)) + NR * ↑(#(Gp 148)))) / ↑(#(Gp 148)) < E
  have K : ∑ a∈range nb,∑ b∈range nb,DD a b*kin a b=(∑ k,∑ a∈range nb,∑ b∈range nb,DD a b*kk (bv a) (bv b) (BC a) (BC b) k)/2 := by
    simp only [Fin.sum_univ_three,← sum_add_distrib,sum_div]
    --> ⊢ … = ∑ x ∈ range nb, ∑ i ∈ range nb, (DD x i * kk (bv x) (bv i) (BC x) (BC i) 0 + DD x i * kk (bv x) (bv i) (BC x) (BC i) 1 + DD x i * kk (bv x) (bv i) (BC x) (BC i) 2) / 2
    iterate 2 refine sum_congr rfl fun _ _ => ?_
    --> x✝³ : ℕ;  x✝² : x✝³ ∈ range nb;  x✝¹ : ℕ;  x✝ : x✝¹ ∈ range nb
    --> ⊢ DD x✝³ x✝¹ * kin x✝³ x✝¹ = (DD x✝³ x✝¹ * kk (bv x✝³) (bv x✝¹) (BC x✝³) (BC x✝¹) 0 + DD x✝³ x✝¹ * kk (bv x✝³) (bv x✝¹) (BC x✝³) (BC x✝¹) 1 + DD x✝³ x✝¹ * kk (bv x✝³) (bv x✝¹) (BC x✝³) (BC x✝¹) 2) / 2
    simp only [kk,BCd,kin,SS]; generalize NN _ _=s; simp [BC,bd,sum_range_succ]; /-> s : ℝ  ⊢ (long) -/ ring
  rw [div_lt_iff₀ g,sum_comm]
  --> ⊢ ∑ y, ∑ x, (∑ σ ∈ Gp 148, tf (fun a b => kk (bv a) (bv b) (BC a) (BC b) y) (↑(σ x) % 74) (↑(σ x) % 74)) / 2 + … < E * ↑(#(Gp 148))
  simp only [← sum_div,avt,mul_left_comm (Z _:ℝ) ((Gp 148).card:ℝ),← mul_sum,Nat.reduceAdd]
  --> ⊢ ↑(#(Gp 148)) * (2 * ∑ i, ∑ a ∈ range nb, ∑ b ∈ range nb, DD a b * kk (bv a) (bv b) (BC a) (BC b) i) / 2 + (1 / 2 * (↑(#(Gp 148)) * ∑ x, ∑ x_1, ve ob x x_1) - ↑(#(Gp 148)) * ∑ i ∈ range 36, ↑(Z i) * … + NR * ↑(#(Gp 148))) < E * ↑(#(Gp 148))
  rw [K] at h
  --> h : 2 * ((∑ k, ∑ a ∈ range nb, ∑ b ∈ range nb, DD a b * kk (bv a) (bv b) (BC a) (BC b) k) / 2) - … + E2 / 2 + NR < E
  linarith only [mul_lt_mul_of_pos_left h g,mul_le_mul_of_nonneg_left (E2b F) g.le]
end

theorem main : Facts → Claim (-1496.830) ∧ ¬Claim (-1268.28) := by
  intro F
  --> F : Facts
  obtain ⟨q,s,e⟩ := upper F F.2.2.2.2.2.2.2.2.2.2.2.2.2.1
  --> q : (Fin 148 → Space) → ℝ;  s : Mo.IsState q;  e : Mo.energy q < -1268.28
  have L : ∀ E∈Mo.energy '' {p | Mo.IsState p},(-1496.830:ℝ)≤E := by
    rintro _ ⟨p,h,rfl⟩; /-> p : (Fin 148 → Space) → ℝ;  h : p ∈ {p | Mo.IsState p}  ⊢ -1496.830 ≤ Mo.energy p -/ exact F.2.2.2.2.2.2.2.2.2.2.2.1.2.trans (lower F h)
  have m : Mo.energy q∈Mo.energy '' {p | Mo.IsState p} := ⟨q,s,rfl⟩
  exact ⟨le_csInf ⟨_,m⟩ L,not_le.2 ((csInf_le ⟨_,L⟩ m).trans_lt e)⟩
```
